# Néel order in a layered antiferromagnet: a lower bound proved in Lean

## Problem

I want a rigorous lower bound on the Néel order in the ground state of the spin-1/2 Heisenberg antiferromagnet on a stack of square lattices. Any positive bound proves that quantum fluctuations don't destroy the long-range order. The sites form a periodic L × L × L cubic lattice with even L, and the Hamiltonian is the sum of J Sᵢ·Sⱼ over all pairs of nearest neighbours, with J = 1 within a layer and J = 0.5 between layers. Let M be the total spin of one sublattice minus that of the other. The quantity is ⟨M·M⟩/L⁶ in the ground state, in the limit of large L, which is the square of the ordered moment per site. It would be 0.25 in the classical Néel state. The known value, from my own quantum Monte Carlo calculation, is 0.171.

## Result

The exact value is at least 0.1504664. That is below the reference value by 12% of that value's size.

## The claim in Lean 4

```lean
import Mathlib

open scoped Matrix

/-- Twice the size `S` of each spin. -/
abbrev twoS : ℕ := 1

/-- The exchange between the layers. Within a layer it is 1. -/
noncomputable def interlayer : ℝ := 0.5

/-- Operators on spins of size `S` at the sites `Λ`. A basis state gives `S + Sᶻ` at each site. -/
abbrev Operator (Λ : Type) := Matrix (Λ → Fin (twoS + 1)) (Λ → Fin (twoS + 1)) ℂ

/-- The raising operator of one spin. -/
noncomputable def raising : Matrix (Fin (twoS + 1)) (Fin (twoS + 1)) ℂ :=
  .of fun j k => if j.val = k.val + 1 then (√((k.val + 1) * (twoS - k.val : ℝ)) : ℝ) else 0

/-- The x, y and z components of one spin. -/
noncomputable def spinMatrix : Fin 3 → Matrix (Fin (twoS + 1)) (Fin (twoS + 1)) ℂ :=
  ![(1 / 2 : ℂ) • (raising + raisingᴴ), (-Complex.I / 2) • (raising - raisingᴴ),
    Matrix.diagonal fun k => (k.val - twoS / 2 : ℂ)]

/-- Component `a` of the spin at site `x`. -/
noncomputable def spin {Λ : Type} [Fintype Λ] [DecidableEq Λ] (a : Fin 3) (x : Λ) : Operator Λ :=
  .of fun s t => if ∀ y, y ≠ x → s y = t y then spinMatrix a (s x) (t x) else 0

/-- The scalar product of the spins at `x` and `y`. -/
noncomputable def exchange {Λ : Type} [Fintype Λ] [DecidableEq Λ] (x y : Λ) : Operator Λ :=
  ∑ a, spin a x * spin a y

/-- The sites of a periodic cubic lattice of side `L`. -/
abbrev Site (L : ℕ) := ZMod L × ZMod L × ZMod L

noncomputable def hamiltonian (L : ℕ) [NeZero L] : Operator (Site L) :=
  ∑ x, (exchange x (x + (1, 0, 0)) + exchange x (x + (0, 1, 0)) +
    interlayer • exchange x (x + (0, 0, 1)))

/-- 1 on one sublattice and -1 on the other, if `L` is even. -/
def sublattice {L : ℕ} (x : Site L) : ℝ :=
  (-1) ^ (x.1.val + x.2.1.val + x.2.2.val)

/-- The square of the difference between the two sublattices' total spins. -/
noncomputable def staggeredSquared (L : ℕ) [NeZero L] : Operator (Site L) :=
  ∑ x, ∑ y, (sublattice x * sublattice y) • exchange x y

/-- `ψ` is a normalised state, given by its amplitude on each basis state. -/
def IsState {B : Type} [Fintype B] (ψ : B → ℂ) : Prop :=
  ∑ s, ‖ψ s‖ ^ 2 = 1

/-- The mean of the operator `A` in the state `ψ`. -/
noncomputable def mean {B : Type} [Fintype B] (A : Matrix B B ℂ) (ψ : B → ℂ) : ℝ :=
  (star ψ ⬝ᵥ A *ᵥ ψ).re

/-- `ψ` is a state of least energy. -/
def IsGroundState {B : Type} [Fintype B] (H : Matrix B B ℂ) (ψ : B → ℂ) : Prop :=
  IsState ψ ∧ ∀ φ, IsState φ → mean H ψ ≤ mean H φ

/-- In the ground state of every large enough lattice of even side, the mean square of the staggered
magnetization per site is at least `bound`. -/
def Claim (bound : ℝ) : Prop :=
  ∀ᶠ n : ℕ in Filter.atTop, ∀ [NeZero n], ∀ ψ, IsGroundState (hamiltonian (2 * n)) ψ →
    (2 * n) ^ 6 * bound ≤ mean (staggeredSquared (2 * n)) ψ
```

## Numerical facts

These assertions were checked in ball arithmetic. The proof assumes them, as the proposition `Facts` about exact real numbers, with their definitions in the namespace `Numerics`. A body of `...` stands for an array in the certificate.

```python
J = 0.5
V = 0.777696  # twice the order parameter at which the certificate was found
excluded = 0.775800  # twice the largest one that it excludes
energy = -0.7631231

# ---- The energy of a trial state: two layers of commuting two-spin rotations, about perpendicular axes, on the Neel state.
# Sites are numbered in a cube of side 19.  spot(d, k) lists the two ends (k = 0, 6) of a bond along d, and their neighbours.
def angle(l: Nat, x: Nat, y: Nat, z: Nat) -> Real: ...
def spot(d: Nat, k: Nat) -> Nat: ...

def apartby(l: Nat, x: Nat, y: Nat, z: Nat) -> Real:
    return angle(l, x, y, z) if x < 8 and y < 8 and z < 8 else 0

def absdiff(a: Nat, b: Nat) -> Nat:
    return (a - b) + (b - a)

def coupling(l: Nat, p: Nat, q: Nat) -> Real:
    return apartby(l, absdiff(p // 361, q // 361), absdiff(p // 19 % 19, q // 19 % 19), absdiff(p % 19, q % 19))

def inside(d: Nat, p: Nat) -> Nat:
    return sum(1 if spot(d, k) == p else 0 for k in range(12))

def flip(s: Nat) -> Real:
    return 0 if s == 0 else 1 if s == 1 else -1

assert all(spot(d, 0) == 3429 and spot(d, 6) == 3429 + 19 ** (2 - d) and all(all(6 < spot(d, k) // 19 ** a % 19 and spot(d, k) // 19 ** a % 19 < 12 for a in range(3)) and spot(d, k) < 6859 and all(spot(d, l) != spot(d, k) for l in range(k)) for k in range(12)) and all(inside(d, p) != 0 or (coupling(1, p, spot(d, 0)) == 0 and coupling(1, p, spot(d, 6)) == 0 and (sum(abs(coupling(0, p, spot(d, k))) for k in range(6)) == 0 or sum(abs(coupling(0, p, spot(d, 6 + k))) for k in range(6)) == 0)) for p in range(6859)) for d in range(3))

@table(3, 2, 729)
def outside(d: Nat, h: Nat, s: Nat) -> Real:
    return prod(cos(sum(coupling(0, p, spot(d, 6 * h + k)) * flip(s // 3 ** k % 3) for k in range(6))) if inside(d, p) == 0 else 1 for p in range(6859))

def onesite(m: Nat, u: Nat, ca: Real, sa: Real, s: Nat, cb: Real, sb: Real) -> Real:
    return (0 if u == 0 else (sb / 2 if s == 0 else flip(u) / 4) * (flip(u) if m == 1 else 1)) if m == 1 or m == 2 else 0 if u != 0 else (ca * cb if s == 0 else flip(s) * sa / 2) if m == 0 else sa * cb if s == 0 else -flip(s) * ca / 2

def outerangle(d: Nat, u: Nat, k: Nat) -> Real:
    return sum(coupling(1, spot(d, k), spot(d, 6 * h)) * flip(u // 3 ** h % 3) for h in range(2))

@table(3, 9, 12)
def outercos(d: Nat, u: Nat, k: Nat) -> Real:
    return cos(outerangle(d, u, k))

@table(3, 9, 12)
def outersin(d: Nat, u: Nat, k: Nat) -> Real:
    return sin(outerangle(d, u, k))

def flipped(d: Nat, s: Nat) -> Real:
    @table(12)
    def b(k: Nat) -> Real:
        return sum(coupling(0, spot(d, k), spot(d, l)) * flip(s // 3 ** l % 3) for l in range(12))
    @table(12)
    def cb(k: Nat) -> Real:
        return cos(b(k))
    @table(12)
    def sb(k: Nat) -> Real:
        return sin(b(k))
    return sum(prod(onesite(t + 1 if k == 0 else 2 * t % 3 + 1 if k == 6 else 0, u // 3 ** (k // 6) % 3 if k % 6 == 0 else 0, outercos(d, u, k), outersin(d, u, k), s // 3 ** k % 3, cb(k), sb(k)) for k in range(12)) for t in range(3) for u in range(9))

def bond(d: Nat) -> Real:
    return -sum(flipped(d, s) * (outside(d, 0, s % 729) * outside(d, 1, s // 729)) for s in range(3 ** 12)) / 4

assert show(bond(0) + bond(1) + J * bond(2)) <= energy

# ---- An upper bound on the lattice Green's function.
def node(k: Nat) -> Real: ...
def order(k: Nat) -> Nat: ...
def orderz(k: Nat) -> Nat: ...
def nodes() -> Nat: ...

def binomial(n: Nat, x: Nat) -> Real:
    return choose(2 * n, n + x) / real(4) ** n

@table(6000, 15)
def binomials(n: Nat, x: Nat) -> Real:
    return binomial(n, x)

@table(6000)
def fact(j: Nat) -> Real:
    return factorial(j)

def heat(t: Real, m: Nat, x: Nat) -> Real:
    e = exp(-t)
    return sum(e * (t ** j / fact(j)) * binomials(j, x) for j in range(m)) + (1 - sum(e * (t ** j / fact(j)) for j in range(m))) * binomials(0, x) if m < 6000 else binomial(m, x) + 2 / m * binomials(0, x)

@table(nodes(), 15)
def heatx(k: Nat, x: Nat) -> Real:
    return heat(node(k), order(k), x)

@table(nodes(), 15)
def heatz(k: Nat, x: Nat) -> Real:
    return heat(node(k) * J, orderz(k), x)

@table(15, 15, 15)
def green(x: Nat, y: Nat, z: Nat) -> Real:
    return (sum((node(k + 1) - node(k)) * (heatx(k, x) * heatx(k, y) * heatz(k, z)) for k in range(nodes())) + 108 / (4 * min(1, J) * sqrt(node(nodes()) * (4 * min(1, J)))) * (3375 * (real(1) if x == 0 and y == 0 and z == 0 else 0))) / 4

assert node(0) == 0 and 0 < node(nodes()) and all(0 <= node(k) and node(k) <= node(k + 1) and (order(k) < 6000 or order(k) <= node(k)) and (orderz(k) < 6000 or orderz(k) <= node(k) * J) for k in range(nodes()))

# ---- Sites.  The site (x, y, z) has the code 1024 (x + 16) + 32 (y + 16) + z + 16, and 32767 is the direction of the order.
def refl(b: Nat, x: Nat) -> Nat:
    return 32 - x if b % 2 == 1 else x

@table(16, 32768)
def act(g: Nat, s: Nat) -> Nat:
    return 32767 if s == 32767 else (refl(g // 2, s // 32 % 32) * 1024 + refl(g, s // 1024) * 32 if g // 8 % 2 == 1 else refl(g, s // 1024) * 1024 + refl(g // 2, s // 32 % 32) * 32) + refl(g // 4, s % 32)

def gmul(h: Nat, g: Nat) -> Nat:
    return (g + (h if g < 8 else h // 2)) % 2 + (g // 2 + (h // 2 if g < 8 else h)) % 2 * 2 + (g // 4 + h // 4) % 2 * 4 + (g // 8 + h // 8) % 2 * 8

@table(32768)
def good(s: Nat) -> Nat:
    return 1 if s == 32767 or (1 < s // 1024 and s // 1024 < 31 and 1 < s // 32 % 32 and s // 32 % 32 < 31 and 1 < s % 32 and s % 32 < 31) else 0

def near(d: Nat, s: Nat) -> Nat:
    return s + 1024 if d == 0 else s - 1024 if d == 1 else s + 32 if d == 2 else s - 32 if d == 3 else s + 1 if d == 4 else s - 1

# ---- Types of operator.  Component e of type t is a sum of words, each a power of i times seven letters (1, x, y or z).
def dwords(t: Nat) -> Nat: ...
def dphase(t: Nat, r: Nat) -> Nat: ...
def dletter(t: Nat, e: Nat, r: Nat, k: Nat) -> Nat: ...

def words(t: Nat) -> Nat:
    return t + 1 if t < 2 else dwords(t)

def phase(t: Nat, r: Nat) -> Nat:
    return 2 * r if t < 2 else dphase(t, r)

def letter(t: Nat, e: Nat, r: Nat, k: Nat) -> Nat:
    return (e + 1 if k == 0 else 0) if t == 0 else ((e + 1 + r) % 3 + 1 if k == 0 else (e + 2 - r) % 3 + 1 if k == 1 else 0) if t == 1 else 0 if t == 2 else dletter(t, e, r, k)

# ---- Patterns.  Each expands the real part of a product of two operators, on 15 slots, in products of dot products.
def patterns() -> Nat: ...
def pleft(p: Nat) -> Nat: ...
def pright(p: Nat) -> Nat: ...
def pmode(p: Nat) -> Nat: ...
def plabel(p: Nat, k: Nat) -> Nat: ...
def ppauli(p: Nat, k: Nat) -> Nat: ...
def pterms(p: Nat) -> Nat: ...
def pfirst(p: Nat) -> Nat: ...
def pwidth(p: Nat) -> Nat: ...
def tsize(t: Nat) -> Nat: ...
def tsign(t: Nat) -> Nat: ...
def tpairs(t: Nat) -> Nat: ...
def tslot(t: Nat, k: Nat) -> Nat: ...

def xor(a: Nat, b: Nat) -> Nat:
    return a + b if a == 0 or b == 0 else 0 if a == b else 6 - a - b

# A Pauli string is its letters in base 4, plus 2^30 times its power of i, which reaches 10000 after an illegal product.
def put(w: Nat, u: Nat, pauli: Nat, a: Nat, b: Nat) -> Nat:
    return w - a * u + xor(a, b) * u + 1073741824 * (0 if a == 0 or b == 0 else 10000 if pauli == 0 else 0 if a == b else 1 if a % 3 + 1 == b else 3)

@table(15)
def four(k: Nat) -> Nat:
    return 4 ** k

def step(p: Nat, w: Nat, k: Nat, b: Nat) -> Nat:
    return w if b == 0 or 3 < b else put(w, four(plabel(p, k) % 15), ppauli(p, plabel(p, k) % 15), w // four(plabel(p, k) % 15) % 4, b)

def rot(a: Nat, k: Nat) -> Nat:
    return 0 if a == 0 or 3 < a else (a - 1 + k) % 3 + 1

def rword(p: Nat, e: Nat, r: Nat, w: Nat, k: Nat) -> Nat:
    return w if k == 0 else rword(p, e, r, step(p, w, 7 + (k - 1), letter(pright(p), e, r, k - 1)), k - 1)

def lword(p: Nat, e: Nat, r: Nat, z: Nat, w: Nat, k: Nat) -> Nat:
    return w if k == 0 else step(p, step(p, lword(p, e, r, z, w, k - 1), k - 1, rot(letter(pleft(p), e, r, k - 1), 1 + z)), 14, rot(letter(pleft(p), e, r, k - 1), 2 - z)) if k - 1 == pmode(p) else step(p, lword(p, e, r, z, w, k - 1), k - 1, letter(pleft(p), e, r, k - 1))

def dword(p: Nat, t: Nat, r: Nat, k: Nat) -> Nat:
    return 1073741824 * (2 * tsign(t) + 2) if k == 0 else step(p, step(p, dword(p, t, r // 3, k - 1), tslot(t, 2 * (k - 1)) % 15, r % 3 + 1), tslot(t, 2 * (k - 1) + 1) % 15, r % 3 + 1)

def signs(p: Nat) -> Nat:
    return 2 if pmode(p) < 7 else 1

def verified(p: Nat) -> Nat:
    na = words(pright(p))
    nb = words(pleft(p))
    nz = signs(p)
    @table(3, na, nb, nz)
    def one(e: Nat, a: Nat, b: Nat, z: Nat) -> Nat:
        return lword(p, e, b, z, rword(p, e, a, 1073741824 * (3 * phase(pright(p), a) + (phase(pleft(p), b) + (1 + 2 * z if pmode(p) < 7 else 0))), 7), 7)
    @table(pterms(p), pwidth(p))
    def two(q: Nat, r: Nat) -> Nat:
        return dword(p, pfirst(p) + q, r, tpairs(pfirst(p) + q))
    def count(w: Nat) -> Nat:
        return sum(1 if one(e, a, b, z) % 4294967296 == w else 0 for e in range(3) for a in range(na) for b in range(nb) for z in range(nz)) + sum(tsize(pfirst(p) + q) if two(q, r) % 4294967296 == w else 0 for q in range(pterms(p)) for r in range(3 ** tpairs(pfirst(p) + q)))
    def cancels(w: Nat) -> Nat:
        return 1 if w // 1073741824 < 10000 and (w // 1073741824 % 2 == 1 or count(w % 4294967296) == count((w + 2147483648) % 4294967296)) else 0
    return 1 if all(cancels(one(e, a, b, z)) == 1 for e in range(3) for a in range(na) for b in range(nb) for z in range(nz)) and all(cancels(two(q, r)) == 1 for q in range(pterms(p)) for r in range(3 ** tpairs(pfirst(p) + q))) else 0

assert all(verified(p) == 1 for p in range(patterns()))

# ---- Operators.  Those below grams() are in sums of squares, the next is 1, and the rest have stationary means.
# Family 0 is positivity; 1 and 2 are stability with an infrared bound; 3 is stationarity; add 4 for a weight of V - v.
def grams() -> Nat: ...
def ops() -> Nat: ...
def fam(i: Nat) -> Nat: ...
def kind(i: Nat) -> Nat: ...
def field(i: Nat) -> Nat: ...
def site(i: Nat, k: Nat) -> Nat: ...
def rows(i: Nat, l: Nat) -> Nat: ...
def row(i: Nat, l: Nat) -> Nat: ...
def shape(i: Nat, l: Nat, s: Nat) -> Nat: ...
def shapes() -> Nat: ...
def vec(a: Nat, h: Nat) -> Real: ...
def mult(j: Nat) -> Real: ...
def dim(f: Nat, l: Nat) -> Nat: ...
def offset(f: Nat, l: Nat) -> Nat: ...
def numbers() -> Nat: ...
def byte(k: Nat, e: Nat) -> Nat: ...
def unit(b: Nat, k: Nat) -> Real: ...
def entry0(b: Nat) -> Nat: ...
def number0(b: Nat) -> Nat: ...
def squares(b: Nat) -> Nat: ...

def find_number0(x: Nat, a: Nat, b: Nat, fuel: Nat) -> Nat:
    return a if fuel == 0 else a if b <= a + 1 else find_number0(x, (a + b) // 2, b, fuel - 1) if number0((a + b) // 2) <= x else find_number0(x, a, (a + b) // 2, fuel - 1)

@table(numbers())
def number(e: Nat) -> Real:
    b = find_number0(e, 0, 80, 64)
    n = number0(b) + (e - number0(b)) % squares(b) * dim(b // 10, b % 10) + (e - number0(b)) // squares(b)
    z = sum(byte(k, n) * 256 ** k for k in range(6))
    u = unit(b, (e - number0(b)) % squares(b))
    return u * (z // 2) if z % 2 == 0 else -u * (z // 2)

def triangle(a: Nat) -> Nat:
    return a * (a + 1) // 2

def find_triangle(x: Nat, a: Nat, b: Nat, fuel: Nat) -> Nat:
    return a if fuel == 0 else a if b <= a + 1 else find_triangle(x, (a + b) // 2, b, fuel - 1) if triangle((a + b) // 2) <= x else find_triangle(x, a, (a + b) // 2, fuel - 1)

def find_entry0(x: Nat, a: Nat, b: Nat, fuel: Nat) -> Nat:
    return a if fuel == 0 else a if b <= a + 1 else find_entry0(x, (a + b) // 2, b, fuel - 1) if entry0((a + b) // 2) <= x else find_entry0(x, a, (a + b) // 2, fuel - 1)

# The blocks are stored as factors, to save space.
@table(entry0(80))
def entry(e: Nat) -> Real:
    b = find_entry0(e, 0, 80, 64)
    i = find_triangle(e - entry0(b), 0, 100000, 64)
    j = e - entry0(b) - triangle(i)
    u = number0(b) + i * squares(b)
    v = number0(b) + j * squares(b)
    return sum(number(u + k) * number(v + k) for k in range(squares(b))) + (0.00000000000000001 if i == j else 0)

def X(f: Nat, l: Nat, a: Nat, b: Nat) -> Real:
    return entry(offset(f, l) + max(a, b) * (max(a, b) + 1) // 2 + min(a, b))

assert all(psd(dim(f, l), lambda a, b: X(f, l, a, b)) for l in range(10) for f in range(8))
assert grams() < ops() and kind(grams()) == 2 and field(grams()) == 0 and all(fam(i) < 8 and all(good(site(i, k)) == 1 for k in range(7)) and (i <= grams() or (fam(i) % 4 == 3 and field(i) == 0)) and (field(i) == 0 or (fam(i) == kind(i) + 1 and kind(i) < 2 and site(i, 1) == 32767 and all(8 < site(i, 0) // 32 ** d % 32 and site(i, 0) // 32 ** d % 32 < 24 for d in range(3)) and all(fam(j) != fam(i) or field(j) != 0 for j in range(i)))) for i in range(ops()))

@table(shapes(), shapes(), 16)
def overlap(a: Nat, b: Nat, g: Nat) -> Real:
    return sum(vec(a, h) * vec(b, gmul(h, g)) for h in range(16))

def gram(f: Nat, j: Nat, i: Nat, g: Nat) -> Real:
    return sum(X(f, l, row(j, l) + s, row(i, l) + t) * overlap(shape(j, l, s), shape(i, l, t), g) for l in range(10) for s in range(rows(j, l)) for t in range(rows(i, l)))

assert all(row(i, l) + rows(i, l) <= dim(fam(i), l) for i in range(grams()) for l in range(10))

# ---- Rotations that differ by ones that fix the sites of either operator give the same product, so one of each class is used.
def groups() -> Nat: ...
def group(i: Nat) -> Nat: ...
def fixes(a: Nat, h: Nat) -> Nat: ...
def cosets(a: Nat, b: Nat) -> Nat: ...
def coset(a: Nat, b: Nat, g: Nat, k: Nat) -> Nat: ...
def leader(a: Nat, b: Nat, r: Nat) -> Nat: ...

def turn(i: Nat, j: Nat, g: Nat) -> Nat:
    return leader(group(j), group(i), g) % 16

assert all(group(i) < groups() and all(fixes(group(i), h) == 0 or all(act(h, site(i, k)) == site(i, k) for k in range(7)) for h in range(16)) for i in range(grams())) and all(coset(a, b, g, 0) < cosets(a, b) and fixes(a, coset(a, b, g, 1) % 16) != 0 and fixes(b, coset(a, b, g, 2) % 16) != 0 and gmul(coset(a, b, g, 1) % 16, gmul(leader(a, b, coset(a, b, g, 0)) % 16, coset(a, b, g, 2) % 16)) == g for a in range(groups()) for b in range(groups()) for g in range(16))

# ---- Products: part w of operator j (itself, a term of its commutator with H, or half of a field), times operator i turned by g.
def parts(j: Nat) -> Nat:
    return 2 if field(j) != 0 else 1 if fam(j) % 4 == 0 else 42

def mode(j: Nat, w: Nat) -> Nat:
    return w // 6 if parts(j) == 42 else 7

def turns(i: Nat, j: Nat) -> Nat:
    return (cosets(group(j), group(i)) if j <= i and fam(j) == fam(i) else 0) if i < grams() else 1 if i < j else 0

def slot(i: Nat, j: Nat, g: Nat, w: Nat, k: Nat) -> Nat:
    return (32767 if k == 0 and w == 1 and field(j) != 0 else site(j, k)) if k < 7 else act(turn(i, j, g), site(i, k - 7)) if k < 14 else near(w % 6, site(j, mode(j, w))) if mode(j, w) < 7 else 32767

def used(j: Nat, w: Nat) -> Nat:
    return 0 if mode(j, w) < 7 and site(j, mode(j, w)) == 32767 else 1

def sign(k: Nat) -> Real:
    return 1 if k % 2 == 0 else -1

def factor(j: Nat, w: Nat, d: Nat) -> Real:
    return ((sign(site(j, 0) // 1024 + site(j, 0) // 32 % 32 + site(j, 0) % 32) if w == 0 else -V) if d == 0 else w) if field(j) != 0 else 0 if d != fam(j) // 4 else 1 if fam(j) % 4 == 0 else (1 if w % 6 < 4 else J) / 2

def weight(i: Nat, j: Nat, g: Nat) -> Real:
    return (real(1) if j == i else 2) * sum(gram(fam(i), j, i, h) if coset(group(j), group(i), h, 0) == g else 0 for h in range(16)) if i < grams() else mult(j)

# A moved site has the code 4096 (x + 32) + 64 (y + 32) + z + 32, and 262144 is the direction of the order.
def moved(g: Nat, t: Nat, s: Nat) -> Nat:
    return 262144 if s == 32767 else (act(g, s) // 1024 + t // 1024 % 32) * 4096 + (act(g, s) // 32 % 32 + t // 32 % 32) * 64 + (act(g, s) % 32 + t % 32)

def pair(a: Nat, b: Nat) -> Nat:
    return min(a, b) * 524288 + max(a, b)

def ends(i: Nat, j: Nat, g: Nat, w: Nat, t: Nat, k: Nat) -> Nat:
    return slot(i, j, g, w, tslot(t, k) % 15) if k // 2 < tpairs(t) else 32767

# ---- From here to the next line of dashes is a search, which sorts the terms by their moments.  The proof doesn't depend on it.
def items(j: Nat) -> Nat: ...
def item(j: Nat, l: Nat) -> Nat: ...
def itemof(j: Nat, w: Nat) -> Nat: ...
def psig(p: Nat) -> Nat: ...
pairs = grams() * grams() + ops()

def right(n: Nat) -> Nat:
    return min(n // grams(), grams())

def partner(n: Nat) -> Nat:
    return n - right(n) * grams()

@table(pairs + 1)
def product0(n: Nat) -> Nat:
    return 0 if n == 0 else product0(n - 1) + turns(right(n - 1), partner(n - 1)) * items(partner(n - 1)) * (1 - field(right(n - 1)))

def find_product0(x: Nat, a: Nat, b: Nat, fuel: Nat) -> Nat:
    return a if fuel == 0 else a if b <= a + 1 else find_product0(x, (a + b) // 2, b, fuel - 1) if product0((a + b) // 2) <= x else find_product0(x, a, (a + b) // 2, fuel - 1)

def find_psig(x: Nat, a: Nat, b: Nat, fuel: Nat) -> Nat:
    return a if fuel == 0 else a if b <= a + 1 else find_psig(x, (a + b) // 2, b, fuel - 1) if psig((a + b) // 2) <= x else find_psig(x, a, (a + b) // 2, fuel - 1)

products = product0(pairs)

def productof(i: Nat, j: Nat, g: Nat, w: Nat) -> Nat:
    return product0(i * grams() + j) + itemof(j, w) * turns(i, j) + g

def firstslot(j: Nat, w: Nat, s: Nat, k: Nat, other: Nat) -> Nat:
    return other if 7 <= k else other if s == 32767 else k if slot(0, j, 0, w, k) == s else firstslot(j, w, s, k + 1, other)

@table(products)
def product(n: Nat) -> Nat:
    m = find_product0(n, 0, pairs, 64)
    i = right(m)
    j = partner(m)
    g = (n - product0(m)) % turns(i, j)
    w = item(j, (n - product0(m)) // turns(i, j))
    s = slot(i, j, g, w, 14)
    last = firstslot(j, w, s, 0, 14 - sum(7 - k if s != 32767 and slot(i, j, g, w, 7 + k) == s else 0 for k in range(7)))
    key = (((kind(j) * 32 + kind(i)) * 8 + mode(j, w)) * 16 + last) * four(14) + sum(four(2 * k) * firstslot(j, w, slot(i, j, g, w, 7 + k), 0, 7 + k) for k in range(7))
    return (((i * 32768 + j) * 16 + g) * 64 + w) * 1048576 + find_psig(key, 0, patterns(), 64)

def pat(i: Nat, j: Nat, g: Nat, w: Nat) -> Nat:
    return product(productof(i, j, g, w)) % 1048576

@table(products + 1)
def term0(n: Nat) -> Nat:
    return 0 if n == 0 else term0(n - 1) + pterms(product(n - 1) % 1048576)

def find_term0(x: Nat, a: Nat, b: Nat, fuel: Nat) -> Nat:
    return a if fuel == 0 else a if b <= a + 1 else find_term0(x, (a + b) // 2, b, fuel - 1) if term0((a + b) // 2) <= x else find_term0(x, a, (a + b) // 2, fuel - 1)

terms = term0(products)

@table(terms)
def term(t: Nat) -> Nat:
    n = find_term0(t, 0, products, 64)
    return product(n) // 1048576 * 1024 + (t - term0(n))

@table(32768)
def random(s: Nat) -> Nat:
    a = (s * s * 7919 + s * 104729 + 1234567892) % 2147483647
    b = (a * a + 987654321) % 2147483629
    return (b * b + a) % 1000000007

# The least hash of a term's images and the rotation that gives it, or, given a rotation, the translation that goes with it.
def canonical(n: Nat, given: Nat) -> Nat:
    c = term(n)
    i = c // 34359738368
    j = c // 1048576 % 32768
    g = c // 65536 % 16
    w = c // 1024 % 64
    t = pfirst(pat(i, j, g, w)) + c % 1024
    m = tpairs(t)
    @table(2 * m)
    def at(k: Nat) -> Nat:
        return ends(i, j, g, w, t, k)
    def low(d: Nat, k: Nat) -> Nat:
        return 31 if 2 * m <= k or at(k) == 32767 else refl(d, at(k) // (1024 if d < 2 else 32 if d < 4 else 1) % 32)
    @table(6)
    def least(d: Nat) -> Nat:
        return min(low(d, 0), min(low(d, 1), min(low(d, 2), min(low(d, 3), min(low(d, 4), min(low(d, 5), min(low(d, 6), min(low(d, 7), min(low(d, 8), min(low(d, 9), min(low(d, 10), min(low(d, 11), min(low(d, 12), low(d, 13))))))))))))))
    def image(h: Nat) -> Nat:
        corner = (least(h % 2) * 1024 + least(2 + h // 2 % 2) * 32 if h < 8 else least(2 + h // 2 % 2) * 1024 + least(h % 2) * 32) + least(4 + h // 4 % 2)
        def end(k: Nat) -> Nat:
            return random(32767 if at(k) == 32767 else act(h, at(k)) - corner)
        return h * 32768 + (33824 - corner) if given < 16 else sum(0 if at(2 * k) == at(2 * k + 1) else end(2 * k) * end(2 * k + 1) for k in range(m)) % 72057594037927931 * 16 + h
    return image(given) if given < 16 else min(image(0), min(image(1), min(image(2), min(image(3), min(image(4), min(image(5), min(image(6), min(image(7), min(image(8), min(image(9), min(image(10), min(image(11), min(image(12), min(image(13), min(image(14), image(15))))))))))))))))

@table(terms)
def hashed(n: Nat) -> Nat:
    return canonical(n, 16)

# A radix sort, seven bits at a time.
chunks = terms // 384 + 1

def source0(n: Nat) -> Nat:
    return hashed(n % 268435456) // 16 % 34359738368 * 268435456 + n % 268435456

@table(chunks, 128)
def count0(c: Nat, d: Nat) -> Nat:
    return sum(1 if source0(384 * c + n) // 268435456 % 128 == d else 0 for n in range(min(384, terms - 384 * c)))

@table(128 * chunks)
def before0(n: Nat) -> Nat:
    return 0 if n == 0 else before0(n - 1) + count0((n - 1) % chunks, (n - 1) // chunks)

def chunk0(x: Nat, a: Nat, b: Nat, fuel: Nat) -> Nat:
    return a if fuel == 0 else a if b <= a + 1 else chunk0(x, (a + b) // 2, b, fuel - 1) if before0((a + b) // 2) <= x else chunk0(x, a, (a + b) // 2, fuel - 1)

def scan0(d: Nat, n: Nat, left: Nat, fuel: Nat) -> Nat:
    return 0 if fuel == 0 else source0(n - 1) if left == 0 else scan0(d, n + 1, left - (1 if source0(n) // 268435456 % 128 == d else 0), fuel - 1)

def jump0(d: Nat, n: Nat, left: Nat, fuel: Nat) -> Nat:
    c = sum(1 if source0(n + m) // 268435456 % 128 == d else 0 for m in range(min(32, terms - n)))
    return 0 if fuel == 0 else jump0(d, n + 32, left - c, fuel - 1) if c < left else scan0(d, n, left, 64)

@table(terms)
def pass0(n: Nat) -> Nat:
    c = chunk0(n, 0, 128 * chunks, 64)
    return jump0(c // chunks, c % chunks * 384, n + 1 - before0(c), 64)

def source1(n: Nat) -> Nat:
    return pass0(n)

# Left out here: 101 repetitive lines, which define count1, before1, chunk1, scan1, jump1, pass1, source2, count2, before2, chunk2, scan2, jump2 and more.

@table(terms)
def source5(n: Nat) -> Nat:
    return hashed(pass4(n) % 268435456) // 549755813888 % 34359738368 * 268435456 + pass4(n) % 268435456

# Left out here: 75 repetitive lines, which define count5, before5, chunk5, scan5, jump5, pass5, source6, count6, before6, chunk6, scan6, jump6 and more.

def sorted(n: Nat) -> Nat:
    return pass7(n) % 268435456

@table(terms + 1)
def class0(n: Nat) -> Nat:
    return 0 if n == 0 else class0(n - 1) + (1 if n == 1 or hashed(sorted(n - 1)) // 16 != hashed(sorted(n - 2)) // 16 else 0)

def find_class0(x: Nat, a: Nat, b: Nat, fuel: Nat) -> Nat:
    return a if fuel == 0 else a if b <= a + 1 else find_class0(x, (a + b) // 2, b, fuel - 1) if class0((a + b) // 2) <= x else find_class0(x, a, (a + b) // 2, fuel - 1)

classes = class0(terms)

@table(classes + 1)
def start(c: Nat) -> Nat:
    return find_class0(c, 0, terms + 1, 64)

def code(n: Nat) -> Nat:
    return term(sorted(n))

def termof(i: Nat, j: Nat, g: Nat, w: Nat, q: Nat) -> Nat:
    return term0(productof(i, j, g, w)) + q

def rank(i: Nat, j: Nat, g: Nat, w: Nat, q: Nat) -> Real:
    return real(hashed(termof(i, j, g, w, q)) // 16) * 4294967296 + termof(i, j, g, w, q)

def motion(n: Nat) -> Nat:
    return canonical(sorted(n), hashed(sorted(n)) % 16)

@table(classes, 7)
def unsorted(c: Nat, k: Nat) -> Nat:
    x = code(start(c))
    h = motion(start(c))
    i = x // 34359738368
    j = x // 1048576 % 32768
    g = x // 65536 % 16
    w = x // 1024 % 64
    t = pfirst(pat(i, j, g, w)) + x % 1024
    return pair(moved(h // 32768 % 16, h, ends(i, j, g, w, t, 2 * k)), moved(h // 32768 % 16, h, ends(i, j, g, w, t, 2 * k + 1)))

@table(classes, 7)
def moment(c: Nat, k: Nat) -> Nat:
    return sum(unsorted(c, a) if sum(1 if unsorted(c, b) * 8 + b < unsorted(c, a) * 8 + a else 0 for b in range(7)) == k else 0 for a in range(7))

# ---- Each product fits its pattern; the sorted list has each term once; and each term is an image of its class's moment.
def fits(i: Nat, j: Nat, g: Nat, w: Nat) -> Nat:
    p = pat(i, j, g, w)
    @table(15)
    def root(k: Nat) -> Nat:
        return slot(i, j, g, w, k) if plabel(p, k) == k else 32767
    return 1 if p < patterns() and pleft(p) == kind(j) and pright(p) == kind(i) and pmode(p) == mode(j, w) and all(good(root(k)) == 1 and root(plabel(p, k) % 15) == slot(i, j, g, w, k) and (root(k) != 32767 or ppauli(p, k) == 0) and (root(k) == 32767 or all(root(l) != root(k) for l in range(k))) for k in range(15)) else 0

def length(i: Nat, j: Nat, g: Nat, w: Nat) -> Nat:
    return pterms(pat(i, j, g, w)) if field(i) == 0 and used(j, w) == 1 else 0

assert all(field(i) != 0 or used(j, w) != 1 or fits(i, j, g, w) == 1 for i in range(grams() + 1) for j in range(ops()) for g in range(turns(i, j)) for w in range(parts(j)))
assert terms == sum(length(i, j, g, w) for i in range(grams() + 1) for j in range(ops()) for g in range(turns(i, j)) for w in range(parts(j)))

def ci(n: Nat) -> Nat:
    return code(n) // 34359738368

def cj(n: Nat) -> Nat:
    return code(n) // 1048576 % 32768

def cg(n: Nat) -> Nat:
    return code(n) // 65536 % 16

def cw(n: Nat) -> Nat:
    return code(n) // 1024 % 64

def cq(n: Nat) -> Nat:
    return code(n) % 1024

assert all(rank(ci(n), cj(n), cg(n), cw(n), cq(n)) < rank(ci(n + 1), cj(n + 1), cg(n + 1), cw(n + 1), cq(n + 1)) for n in range(terms - 1))

def belongs(c: Nat, h: Nat, i: Nat, j: Nat, g: Nat, w: Nat, q: Nat) -> Nat:
    t = pfirst(pat(i, j, g, w)) + q
    @table(7)
    def dots(k: Nat) -> Nat:
        return pair(moved(h // 32768 % 16, h, ends(i, j, g, w, t, 2 * k)), moved(h // 32768 % 16, h, ends(i, j, g, w, t, 2 * k + 1)))
    return 1 if i < grams() + 1 and j < ops() and g < turns(i, j) and w < parts(j) and q < length(i, j, g, w) and tpairs(t) <= 7 and all(sum(1 if dots(k) == dots(l) else 0 for l in range(7)) <= sum(1 if dots(k) == moment(c, l) else 0 for l in range(7)) for k in range(7)) else 0

def member(c: Nat, n: Nat) -> Nat:
    return belongs(c, motion(n), ci(n), cj(n), cg(n), cw(n), cq(n))

assert start(0) == 0 and start(classes) == terms and all(start(c) <= start(c + 1) and all(member(c, start(c) + k) == 1 for k in range(start(c + 1) - start(c))) for c in range(classes))

def apart(a: Nat, b: Nat) -> Nat:
    return 1 if a == 262144 or (a != b // 524288 and a != b % 524288) else 0

assert all(moment(c, k) // 524288 <= moment(c, k) % 524288 and moment(c, k) % 524288 <= 262144 and all(apart(moment(c, k) // 524288, moment(c, l)) == 1 and apart(moment(c, k) % 524288, moment(c, l)) == 1 for l in range(k)) for c in range(classes) for k in range(7))

# ---- The coefficients of 1, the order parameter and the two bonds are kept, and the rest are bounded.  d is the power of V - v.
def coefficient(d: Nat, h: Nat, i: Nat, j: Nat, g: Nat, w: Nat, q: Nat) -> Real:
    t = pfirst(pat(i, j, g, w)) + q
    return 0 if field(j) == 0 and d != fam(j) // 4 else weight(i, j, g) * factor(j, w, d) * tsize(t) * sign(tsign(t) + (h // 1024 % 32 + h // 32 % 32 + h % 32) * sum((1 if ends(i, j, g, w, t, 2 * k) == 32767 else 0) + (1 if ends(i, j, g, w, t, 2 * k + 1) == 32767 else 0) for k in range(7)))

def share(d: Nat, n: Nat) -> Real:
    return coefficient(d, motion(n), ci(n), cj(n), cg(n), cw(n), cq(n))

@table(classes, 2)
def total(c: Nat, d: Nat) -> Real:
    return sum(share(d, start(c) + k) for k in range(start(c + 1) - start(c)))

@table(classes)
def special(c: Nat) -> Nat:
    return 4 if sum(0 if moment(c, k + 1) == 137439215616 else 1 for k in range(6)) != 0 else 0 if moment(c, 0) == 137439215616 else 1 if moment(c, 0) == pair(133152, 262144) else 2 if moment(c, 0) == pair(133152, 137248) or moment(c, 0) == pair(133152, 133216) else 3 if moment(c, 0) == pair(133152, 133153) else 4

def size(c: Nat) -> Nat:
    return prod(1 if moment(c, k) % 524288 == 262144 else 3 for k in range(7))

def kept(s: Nat, d: Nat) -> Real:
    return sum(total(c, d) if special(c) == s else 0 for c in range(classes))

def gap(a: Nat, b: Nat) -> Nat:
    return (a - b) + (b - a)

def between(s: Nat, t: Nat) -> Real:
    return green(gap(s // 1024, t // 1024), gap(s // 32 % 32, t // 32 % 32), gap(s % 32, t % 32))

infrared = sum(weight(i, j, g) * ((6 if fam(i) == 1 else real(4)) * between(site(j, 0), act(turn(i, j, g), site(i, 0)))) if field(i) != 0 else 0 for i in range(grams()) for j in range(ops()) for g in range(turns(i, j)))

def upper(d: Nat) -> Real:
    a = kept(2, d)
    return kept(0, d) + kept(1, d) * V + 2 * max(a, 0) * energy + 3 * abs(a - max(a, 0)) + 3 * abs(kept(3, d) - max(a, 0) * J / 2) + show(sum(abs(total(c, d)) * size(c) if special(c) == 4 else 0 for c in range(classes)))

# In a state with order parameter v = V - t, constant + t * (linear - t * quadratic) is nonnegative.  So v exceeds excluded.
constant = show(show(infrared) + upper(0))
linear = show(upper(1) - kept(1, 0))
quadratic = show(kept(1, 1))
assert excluded <= V and show(constant + (V - excluded) * (linear - (V - excluded) * quadratic)) < 0 and linear <= min(0, (2 * V - excluded) * quadratic)
```

The certificate's arrays, by value or by size: angle: 2 × 8 × 8 × 8; spot: 3 × 12; node: 6913; order: 6912; orderz: 6912; nodes = 6912; dwords = [1, 2, 1, 2, 3, 6, 9, 18, 1, 3, 6, 6, 18]; dphase: 13 × 18; dletter: 13 × 3 × 18 × 7; patterns = 22211; pleft: 22211; pright: 22211; pmode: 22211; plabel: 22211 × 15; ppauli: 22211 × 15; pterms: 22211; pfirst: 22212; psig: 22211; pwidth: 22211; tsize: 299502; tsign: 299502; tpairs: 299502; tslot: 299502 × 14; grams = 3913; ops = 27543; fam: 27543; kind: 27543; field: 27543; site: 27543 × 7; rows: 3913 × 10; row: 3913 × 10; shape: 3913 × 10 × 2; shapes = 17; vec: 17 × 16; mult: 27543; dim: 8 × 10; offset: 8 × 10; numbers = 10374838; entry0: 81; squares: 80; number0: 81; byte: 6 × 10374838; unit: 80 × 1613; items: 27543; item: 27543 × 42; itemof: 27543 × 42; groups = 10; group: 27543; fixes: 10 × 16; cosets: 10 × 10; coset: 10 × 10 × 16 × 3; leader: 10 × 10 × 16.

The calls to `show` printed:

```text
[-0.7631231893006418302646852 +/- 7.15e-27]
[0.0002249885147661504142247687 +/- 5.24e-30]
[0.008123377753338437692649593 +/- 2.55e-28]
[0.0002026754434636710488082705 +/- 4.47e-29]
[8.630330558181561036952114e-7 +/- 1.10e-32]
[-0.1519800714512092083967395 +/- 3.32e-26]
[-0.1425168012184136452489152 +/- 1.97e-26]
[-8.496645033053283744538858e-5 +/- 4.97e-30]
```

## Proof

Comments that start with `-->` or `/->` are Lean's own output: what is new in the first goal and its hypotheses before the next tactic, apart from very long entries. In them, … is a subterm that hasn't changed since that goal or hypothesis was last shown.

```lean
/-! ## Gaussian domination, from reflection positivity -/
noncomputable section
namespace Neel
open Matrix Finset
open scoped ComplexOrder

section Basic
variable {B : Type} [Fintype B] [DecidableEq B]
def nsq (ψ : B → ℂ) : ℝ := ∑ s, ‖ψ s‖ ^ 2
lemma nsq_nonneg (ψ : B → ℂ) : 0 ≤ nsq ψ := by unfold nsq; /-> ⊢ 0 ≤ ∑ s, ‖ψ s‖ ^ 2 -/ positivity
/-- The mean in `ψ`, as a linear map. -/
def ev (ψ : B → ℂ) : Matrix B B ℂ →ₗ[ℝ] ℝ where
  toFun A := mean A ψ
  map_add' A C := by simp [mean, add_mulVec]
  map_smul' r A := by simp [mean, smul_mulVec]
lemma mean_eq (A : Matrix B B ℂ) (ψ : B → ℂ) : mean A ψ = ev ψ A := rfl
lemma ev_one (ψ : B → ℂ) : ev ψ 1 = nsq ψ := by
  simp [← mean_eq, mean, nsq, dotProduct, Complex.sq_norm, Complex.normSq_apply]
lemma ev_conj (ψ : B → ℂ) (A C : Matrix B B ℂ) : ev ψ (star C * A * C) = ev (C *ᵥ ψ) A := by
  simp only [← mean_eq, mean, star_mulVec, dotProduct_mulVec, vecMul_vecMul, star_eq_conjTranspose]
lemma ev_sq (ψ : B → ℂ) (C : Matrix B B ℂ) : ev ψ (star C * C) = nsq (C *ᵥ ψ) := by
  rw [← ev_one, ← ev_conj, mul_one]
lemma ev_star (ψ : B → ℂ) (A : Matrix B B ℂ) : ev ψ (star A) = ev ψ A := by
  simp only [← mean_eq, mean, star_eq_conjTranspose]
  --> ⊢ (star ψ ⬝ᵥ Aᴴ *ᵥ ψ).re = (star ψ ⬝ᵥ A *ᵥ ψ).re
  rw [dotProduct_mulVec, ← star_mulVec, star_dotProduct]; /-> ⊢ (star (star ψ ⬝ᵥ A *ᵥ ψ)).re = (star ψ ⬝ᵥ A *ᵥ ψ).re -/ simp
lemma ev_scale (ψ : B → ℂ) (r : ℝ) (A : Matrix B B ℂ) : ev (r • ψ) A = r ^ 2 * ev ψ A := by
  simp [← mean_eq, mean, mulVec_smul]; /-> ⊢ r * (r * (star ψ ⬝ᵥ A *ᵥ ψ).re) = r ^ 2 * (star ψ ⬝ᵥ A *ᵥ ψ).re -/ ring
lemma ev_nonneg_of_states (A : Matrix B B ℂ) (h : ∀ ψ, nsq ψ = 1 → 0 ≤ ev ψ A) (ψ : B → ℂ) : 0 ≤ ev ψ A := by
  rcases (nsq_nonneg ψ).eq_or_lt with h0 | h0
  --> h0 : 0 = nsq ψ
  · have : ψ = 0 := by
      ext s; /-> s : B  ⊢ ψ s = 0 s -/ simpa using (sum_eq_zero_iff_of_nonneg (fun _ _ => by positivity)).1 h0.symm s
    simp [this, ← mean_eq, mean]
  --> h0 : 0 < nsq ψ
  · have := h ((√(nsq ψ))⁻¹ • ψ) (by rw [← ev_one, ev_scale, ev_one, inv_pow, Real.sq_sqrt h0.le]; /-> ⊢ (nsq ψ)⁻¹ * nsq ψ = 1 -/ field_simp)
    --> this : 0 ≤ (ev ((√(nsq ψ))⁻¹ • ψ)) A
    rw [ev_scale] at this
    --> this : 0 ≤ (√(nsq ψ))⁻¹ ^ 2 * (ev ψ) A
    exact nonneg_of_mul_nonneg_right this (by positivity)

def fro (A : Matrix B B ℂ) : ℝ := (Aᴴ * A).trace.re
lemma fro_eq (A : Matrix B B ℂ) : fro A = ∑ i, ∑ j, ‖A i j‖ ^ 2 := by
  rw [sum_comm]; /-> ⊢ fro A = ∑ y, ∑ x, ‖A x y‖ ^ 2 -/ simp [fro, trace, mul_apply, Complex.sq_norm, Complex.normSq_apply]
lemma fro_star (A : Matrix B B ℂ) : fro Aᴴ = fro A := by rw [fro, trace_mul_comm]; /-> ⊢ (Aᴴ * Aᴴᴴ).trace.re = fro A -/ simp [fro]
lemma fro_sub (A C : Matrix B B ℂ) : fro (A - C) = fro A + fro C - 2 * (Aᴴ * C).trace.re := by
  have : (Cᴴ * A).trace.re = (Aᴴ * C).trace.re := by
    rw [show Cᴴ * A = (Aᴴ * C)ᴴ by simp, trace_conjTranspose]; /-> ⊢ (star (Aᴴ * C).trace).re = (Aᴴ * C).trace.re -/ simp
  simp [fro, sub_mul, mul_sub, this]; /-> ⊢ (Aᴴ * A).trace.re - (Aᴴ * C).trace.re - ((Aᴴ * C).trace.re - (Cᴴ * C).trace.re) = (Aᴴ * A).trace.re + (Cᴴ * C).trace.re - 2 * (Aᴴ * C).trace.re -/ ring
lemma fro_comm (A C : Matrix B B ℂ) : fro (A - C) = fro (C - A) := by
  simp [fro_eq, norm_sub_rev]

lemma polar (X : Matrix B B ℂ) : ∃ P Q : Matrix B B ℂ, X = P * Qᴴ ∧ Pᴴ * P = Qᴴ * Q := by
  have hp := posSemidef_conjTranspose_mul_self X
  --> hp : (Xᴴ * X).PosSemidef
  obtain ⟨V, d, h1, h2, hd, h3⟩ : ∃ (V : Matrix B B ℂ) (d : B → ℝ), Vᴴ * V = 1 ∧ V * Vᴴ = 1 ∧ (∀ i, 0 ≤ d i) ∧
      (X * V)ᴴ * (X * V) = diagonal fun i => (d i : ℂ) := by
    refine ⟨hp.1.eigenvectorUnitary, hp.1.eigenvalues, hp.1.eigenvectorUnitary.2.1, hp.1.eigenvectorUnitary.2.2, hp.eigenvalues_nonneg, ?_⟩
    --> ⊢ (X * ↑⋯.eigenvectorUnitary)ᴴ * (X * ↑⋯.eigenvectorUnitary) = diagonal fun i => ↑(⋯.eigenvalues i)
    have := hp.1.conjStarAlgAut_star_eigenvectorUnitary
    --> this : ((Unitary.conjStarAlgAut ℂ (Matrix B B ℂ)) (star ⋯.eigenvectorUnitary)) (Xᴴ * X) = diagonal (RCLike.ofReal ∘ ⋯.eigenvalues)
    simpa [mul_assoc, star_eq_conjTranspose, Function.comp_def] using this
  obtain ⟨r, rfl⟩ : ∃ r : B → ℝ, d = fun i => (r i ^ 2) ^ 2 :=
    ⟨fun i => √(√(d i)), by ext i; /-> i : B  ⊢ d i = ((fun i => √√(d i)) i ^ 2) ^ 2 -/ rw [Real.sq_sqrt (Real.sqrt_nonneg _), Real.sq_sqrt (hd i)]⟩
  refine ⟨X * V * diagonal fun i => (r i : ℂ)⁻¹, V * diagonal fun i => (r i : ℂ), ?_, ?_⟩
  --> ⊢ X = (X * V * diagonal fun i => (↑(r i))⁻¹) * (V * diagonal fun i => ↑(r i))ᴴ
  · have : X * V * (diagonal fun i => (r i : ℂ)⁻¹) * (diagonal fun i => (r i : ℂ))ᴴ = X * V := by
      generalize X * V = Y at h3
      --> Y : Matrix B B ℂ;  h3 : Yᴴ * Y = diagonal fun i => ↑((fun i => (r i ^ 2) ^ 2) i)
      --> ⊢ (Y * diagonal fun i => (↑(r i))⁻¹) * (diagonal fun i => ↑(r i))ᴴ = Y
      ext i j
      --> i j : B  ⊢ ((Y * diagonal fun i => (↑(r i))⁻¹) * (diagonal fun i => ↑(r i))ᴴ) i j = Y i j
      rw [diagonal_conjTranspose, mul_diagonal, mul_diagonal]
      --> ⊢ Y i j * (↑(r j))⁻¹ * star (fun i => ↑(r i)) j = Y i j
      by_cases h : r j = 0
      --> h : r j = 0
      · have : star (fun i => Y i j) ⬝ᵥ (fun i => Y i j) = 0 := by
          simpa [mul_apply, h, dotProduct] using congrFun₂ h3 j j
        have := congrFun (dotProduct_star_self_eq_zero.1 this) i
        --> this : Y i j = 0 i
        simp_all
      --> h : ¬r j = 0
      · simp [h]
    rw [conjTranspose_mul, ← mul_assoc, this, mul_assoc, h2, mul_one]
  --> ⊢ (X * V * diagonal fun i => (↑(r i))⁻¹)ᴴ * (X * V * diagonal fun i => (↑(r i))⁻¹) = (V * diagonal fun i => ↑(r i))ᴴ * (V * diagonal fun i => ↑(r i))
  · rw [conjTranspose_mul, conjTranspose_mul V, mul_assoc, ← mul_assoc _ (X * V), h3, mul_assoc, ← mul_assoc _ V, h1]
    --> ⊢ (diagonal fun i => (↑(r i))⁻¹)ᴴ * ((diagonal fun i => ↑((fun i => (r i ^ 2) ^ 2) i)) * diagonal fun i => (↑(r i))⁻¹) = (diagonal fun i => ↑(r i))ᴴ * (1 * diagonal fun i => ↑(r i))
    simp only [diagonal_conjTranspose, one_mul, diagonal_mul_diagonal]
    --> ⊢ (diagonal fun i => star (fun i => (↑(r i))⁻¹) i * (↑((r i ^ 2) ^ 2) * (↑(r i))⁻¹)) = diagonal fun i => star (fun i => ↑(r i)) i * ↑(r i)
    congr 1; ext i
    --> i : B
    --> ⊢ star (fun i => (↑(r i))⁻¹) i * (↑((r i ^ 2) ^ 2) * (↑(r i))⁻¹) = star (fun i => ↑(r i)) i * ↑(r i)
    by_cases h : r i = 0
    --> h : r i = 0
    · simp [h]
    --> h : ¬r i = 0
    · have : (r i : ℂ) ≠ 0 := by simpa
      simp; /-> ⊢ (↑(r i))⁻¹ * ((↑(r i) ^ 2) ^ 2 * (↑(r i))⁻¹) = ↑(r i) * ↑(r i) -/ field_simp

lemma fro_left {X Y : Matrix B B ℂ} (h : X * Xᴴ = Y * Yᴴ) (C : Matrix B B ℂ) : fro (C * X) = fro (C * Y) := by
  rw [← fro_star, ← fro_star (C * Y)]
  --> ⊢ fro (C * X)ᴴ = fro (C * Y)ᴴ
  simp only [fro, conjTranspose_mul, conjTranspose_conjTranspose, mul_assoc]
  --> ⊢ (C * (X * (Xᴴ * Cᴴ))).trace.re = (C * (Y * (Yᴴ * Cᴴ))).trace.re
  rw [← mul_assoc X, h, mul_assoc]
lemma fro_right {X Y : Matrix B B ℂ} (h : Xᴴ * X = Yᴴ * Y) (C : Matrix B B ℂ) : fro (X * C) = fro (Y * C) := by
  rw [← fro_star, ← fro_star (Y * C), conjTranspose_mul, conjTranspose_mul]; /-> ⊢ fro (Cᴴ * Xᴴ) = fro (Cᴴ * Yᴴ) -/ exact fro_left (by simpa) _

lemma kls (X : Matrix B B ℂ) : ∃ Y Z : Matrix B B ℂ, (∀ C, fro (C * Y) = fro (C * X)) ∧ (∀ C, fro (Z * C) = fro (X * C)) ∧
    (∀ C, Cᴴ = C → fro (Y * C) = fro (C * X)) ∧ (∀ C, Cᴴ = C → fro (C * Z) = fro (X * C)) ∧
    ∀ C D, Cᴴ = C → Dᴴ = D → fro (C * Y - Y * C) + fro (D * Z - Z * D) ≤ 2 * fro (C * X - X * D) := by
  obtain ⟨P, Q, rfl, h⟩ := polar X
  --> P Q : Matrix B B ℂ;  h : Pᴴ * P = Qᴴ * Q
  --> ⊢ ∃ Y Z, (∀ (C : Matrix B B ℂ), fro (C * Y) = fro (C * (P * Qᴴ))) ∧ (∀ (C : Matrix B B ℂ), fro (Z * C) = fro (P * Qᴴ * C)) ∧ (∀ (C : Matrix B B ℂ), Cᴴ = C → fro (Y * C) = fro (C * (P * Qᴴ))) ∧ (∀ (C : Matrix B B ℂ), Cᴴ = C → fro (C * Z) = fro (P * Qᴴ * C)) ∧ ∀ (C D : Matrix B B ℂ), Cᴴ = C → Dᴴ = D → … ≤ 2 * fro (C * (P * Qᴴ) - P * Qᴴ * D)
  have h' (R : Matrix B B ℂ) : Pᴴ * (P * R) = Qᴴ * (Q * R) := by simp [← mul_assoc, h]
  have a := fro_left (X := P * Pᴴ) (Y := P * Qᴴ) (by simp [mul_assoc, h'])
  --> a : ∀ (C : Matrix B B ℂ), fro (C * (P * Pᴴ)) = fro (C * (P * Qᴴ))
  have b := fro_right (X := Q * Qᴴ) (Y := P * Qᴴ) (by simp [mul_assoc, h'])
  --> b : ∀ (C : Matrix B B ℂ), fro (Q * Qᴴ * C) = fro (P * Qᴴ * C)
  have c (C : Matrix B B ℂ) (hC : Cᴴ = C) : fro (P * Pᴴ * C) = fro (C * (P * Qᴴ)) := by rw [← a, ← fro_star]; /-> ⊢ fro (P * Pᴴ * C)ᴴ = fro (C * (P * Pᴴ)) -/ simp [hC]
  have d (C : Matrix B B ℂ) (hC : Cᴴ = C) : fro (C * (Q * Qᴴ)) = fro (P * Qᴴ * C) := by rw [← b, ← fro_star]; /-> ⊢ fro (C * (Q * Qᴴ))ᴴ = fro (Q * Qᴴ * C) -/ simp [hC]
  refine ⟨_, _, a, b, c, d, fun C D hC hD => ?_⟩
  --> C D : Matrix B B ℂ;  hC : Cᴴ = C;  hD : Dᴴ = D
  --> ⊢ fro (C * (P * Pᴴ) - P * Pᴴ * C) + fro (D * (Q * Qᴴ) - Q * Qᴴ * D) ≤ 2 * fro (C * (P * Qᴴ) - P * Qᴴ * D)
  have k (P Q C D : Matrix B B ℂ) : ((C * (P * Qᴴ))ᴴ * (P * Qᴴ * D)).trace = ((Pᴴ * C * P)ᴴ * (Qᴴ * D * Q)).trace := by
    simp only [conjTranspose_mul, conjTranspose_conjTranspose, mul_assoc]
    --> ⊢ (Q * (Pᴴ * (Cᴴ * (P * (Qᴴ * D))))).trace = (Pᴴ * (Cᴴ * (P * (Qᴴ * (D * Q))))).trace
    rw [trace_mul_comm]; /-> ⊢ (Pᴴ * (Cᴴ * (P * (Qᴴ * D))) * Q).trace = (Pᴴ * (Cᴴ * (P * (Qᴴ * (D * Q))))).trace -/ simp only [mul_assoc]
  have : 0 ≤ fro (Pᴴ * C * P - Qᴴ * D * Q) := by rw [fro_eq]; /-> ⊢ 0 ≤ ∑ i, ∑ j, ‖(Pᴴ * C * P - Qᴴ * D * Q) i j‖ ^ 2 -/ positivity
  rw [fro_sub, fro, fro] at this
  --> this : 0 ≤ ((Pᴴ * C * P)ᴴ * (Pᴴ * C * P)).trace.re + ((Qᴴ * D * Q)ᴴ * (Qᴴ * D * Q)).trace.re - 2 * ((Pᴴ * C * P)ᴴ * (Qᴴ * D * Q)).trace.re
  simp only [fro_sub, a, b, c C hC, d D hD, k]; /-> ⊢ fro (C * (P * Qᴴ)) + fro (C * (P * Qᴴ)) - 2 * ((Pᴴ * C * P)ᴴ * (Pᴴ * C * P)).trace.re + (fro (P * Qᴴ * D) + fro (P * Qᴴ * D) - 2 * ((Qᴴ * D * Q)ᴴ * (Qᴴ * D * Q)).trace.re) ≤ 2 * (fro (C * (P * Qᴴ)) + fro (P * Qᴴ * D) - 2 * ((Pᴴ * C * P)ᴴ * (Qᴴ * D * Q)).trace.re) -/ linarith
end Basic

section Spin
variable {Λ : Type} [Fintype Λ] [DecidableEq Λ]
abbrev Sp := Fin (twoS + 1)
/-- A one-site matrix acting at `x`. -/
def onSite (M : Matrix Sp Sp ℂ) (x : Λ) : Operator Λ :=
  .of fun s t => if ∀ y, y ≠ x → s y = t y then M (s x) (t x) else 0
lemma spin_eq (a : Fin 3) (x : Λ) : spin a x = onSite (spinMatrix a) x := rfl
lemma onSite_mulVec (M : Matrix Sp Sp ℂ) (x : Λ) (ψ : (Λ → Sp) → ℂ) (s : Λ → Sp) :
    (onSite M x *ᵥ ψ) s = ∑ k, M (s x) k * ψ (Function.update s x k) := by
  symm
  --> ⊢ ∑ k, M (s x) k * ψ (Function.update s x k) = (onSite M x *ᵥ ψ) s
  apply Fintype.sum_of_injective (Function.update s x) (Function.update_injective s x)
  --> ⊢ ∀ i ∉ Set.range (Function.update s x), (fun j => onSite M x s j) i * ψ i = 0
  · intro t ht
    --> t : Λ → Sp;  ht : t ∉ Set.range (Function.update s x)  ⊢ (fun j => onSite M x s j) t * ψ t = 0
    simp only [onSite, of_apply]
    --> ⊢ (if ∀ (y : Λ), y ≠ x → s y = t y then M (s x) (t x) else 0) * ψ t = 0
    rw [if_neg, zero_mul]
    --> ⊢ ¬∀ (y : Λ), y ≠ x → s y = t y
    exact fun h => ht ⟨t x, by ext1 y; /-> h : ∀ (y : Λ), y ≠ x → s y = t y;  y : Λ  ⊢ Function.update s x (t x) y = t y -/ by_cases e : y = x <;> simp [e, h]⟩
  --> ⊢ ∀ (i : Sp), M (s x) i * ψ (Function.update s x i) = (fun j => onSite M x s j) (Function.update s x i) * ψ (Function.update s x i)
  · intro k; /-> k : Sp  ⊢ M (s x) k * ψ (Function.update s x k) = (fun j => onSite M x s j) (Function.update s x k) * ψ (Function.update s x k) -/ simp +contextual [onSite]
lemma op_ext {A C : Operator Λ} (h : ∀ ψ s, (A *ᵥ ψ) s = (C *ᵥ ψ) s) : A = C :=
  Matrix.ext_iff_mulVec.2 fun ψ => funext (h ψ)
lemma onSite_mul (M N : Matrix Sp Sp ℂ) (x : Λ) : onSite M x * onSite N x = onSite (M * N) x := by
  refine op_ext fun ψ s => ?_
  --> ψ : (Λ → Fin (twoS + 1)) → ℂ;  s : Λ → Fin (twoS + 1)
  --> ⊢ ((onSite M x * onSite N x) *ᵥ ψ) s = (onSite (M * N) x *ᵥ ψ) s
  simp only [← mulVec_mulVec, onSite_mulVec, mul_apply, mul_sum, sum_mul, Function.update_self, Function.update_idem, mul_assoc]
  --> ⊢ ∑ x_1, ∑ i, M (s x) x_1 * (N x_1 i * ψ (Function.update s x i)) = ∑ x_1, ∑ x_2, M (s x) x_2 * (N x_2 x_1 * ψ (Function.update s x x_1))
  exact sum_comm
lemma onSite_comm (M N : Matrix Sp Sp ℂ) {x y : Λ} (h : x ≠ y) : Commute (onSite M x) (onSite N y) := by
  refine op_ext fun ψ s => ?_
  --> ψ : (Λ → Fin (twoS + 1)) → ℂ;  s : Λ → Fin (twoS + 1)
  --> ⊢ ((onSite M x * onSite N y) *ᵥ ψ) s = ((onSite N y * onSite M x) *ᵥ ψ) s
  simp only [← mulVec_mulVec, onSite_mulVec, mul_sum, Function.update_of_ne h, Function.update_of_ne h.symm, Function.update_comm h]
  --> ⊢ ∑ x_1, ∑ i, M (s x) x_1 * (N (s y) i * ψ (Function.update (Function.update s y i) x x_1)) = ∑ x_1, ∑ i, N (s y) x_1 * (M (s x) i * ψ (Function.update (Function.update s y x_1) x i))
  rw [sum_comm]; /-> ⊢ ∑ y_1, ∑ x_1, M (s x) x_1 * (N (s y) y_1 * ψ (Function.update (Function.update s y y_1) x x_1)) = … -/ simp only [mul_left_comm]
lemma onSite_one (x : Λ) : onSite 1 x = 1 := by
  refine op_ext fun ψ s => ?_
  --> ψ : (Λ → Fin (twoS + 1)) → ℂ;  s : Λ → Fin (twoS + 1)  ⊢ (onSite 1 x *ᵥ ψ) s = (1 *ᵥ ψ) s
  simp only [onSite_mulVec, one_apply, ite_mul, zero_mul, sum_ite_eq]; /-> ⊢ (if s x ∈ univ then 1 * ψ (Function.update s x (s x)) else 0) = (1 *ᵥ ψ) s -/ simp
lemma onSite_smul (c : ℂ) (M : Matrix Sp Sp ℂ) (x : Λ) : onSite (c • M) x = c • onSite M x := by ext s t; /-> s t : Λ → Fin (twoS + 1)  ⊢ onSite (c • M) x s t = (c • onSite M x) s t -/ simp [onSite]
lemma onSite_add (M N : Matrix Sp Sp ℂ) (x : Λ) : onSite (M + N) x = onSite M x + onSite N x := by
  ext s t; simp only [onSite, of_apply, Matrix.add_apply]; /-> s t : Λ → Fin (twoS + 1)  ⊢ (if ∀ (y : Λ), y ≠ x → s y = t y then M (s x) (t x) + N (s x) (t x) else 0) = (if ∀ (y : Λ), y ≠ x → s y = t y then M (s x) (t x) else 0) + if ∀ (y : Λ), y ≠ x → s y = t y then N (s x) (t x) else 0 -/ split_ifs <;> simp
lemma spinMatrix_star (a : Fin 3) : (spinMatrix a)ᴴ = spinMatrix a := by
  fin_cases a
  --> ⊢ (spinMatrix ((fun i => i) ⟨0, ⋯⟩))ᴴ = spinMatrix ((fun i => i) ⟨0, ⋯⟩)
  · simp [spinMatrix, add_comm]
  --> ⊢ (spinMatrix ((fun i => i) ⟨1, ⋯⟩))ᴴ = spinMatrix ((fun i => i) ⟨1, ⋯⟩)
  · simp [spinMatrix]; /-> ⊢ (Complex.I / 2) • (raisingᴴ - raising) = (-Complex.I / 2) • (raising - raisingᴴ) -/ module
  --> ⊢ (spinMatrix ((fun i => i) ⟨2, ⋯⟩))ᴴ = spinMatrix ((fun i => i) ⟨2, ⋯⟩)
  · simp [spinMatrix, map_ofNat]
@[simp] lemma spin_star (a : Fin 3) (x : Λ) : star (spin a x) = spin a x := by
  ext s t
  --> s t : Λ → Fin (twoS + 1)  ⊢ star (spin a x) s t = spin a x s t
  have := congrFun₂ (spinMatrix_star a) (s x) (t x)
  --> this : (spinMatrix a)ᴴ (s x) (t x) = spinMatrix a (s x) (t x)
  simp only [spin, star_apply, of_apply, eq_comm (a := t _)]
  --> ⊢ star (if ∀ (y : Λ), y ≠ x → s y = t y then spinMatrix a (t x) (s x) else 0) = if ∀ (y : Λ), y ≠ x → s y = t y then spinMatrix a (s x) (t x) else 0
  split_ifs
  --> h✝ : ∀ (y : Λ), y ≠ x → s y = t y  ⊢ star (spinMatrix a (t x) (s x)) = spinMatrix a (s x) (t x)
  exacts [this, star_zero _]
lemma raising_rev (j k : Sp) : raising j.rev k.rev = raising k j := by
  have hj := j.2; have hk := k.2
  --> hj : ↑j < twoS + 1;  hk : ↑k < twoS + 1
  simp only [raising, of_apply, Fin.val_rev]
  --> ⊢ (if twoS + 1 - (↑j + 1) = twoS + 1 - (↑k + 1) + 1 then ↑√((↑(twoS + 1 - (↑k + 1)) + 1) * (↑twoS - ↑(twoS + 1 - (↑k + 1)))) else 0) = if ↑k = ↑j + 1 then ↑√((↑↑j + 1) * (↑twoS - ↑↑j)) else 0
  by_cases h : k.val = j.val + 1
  --> h : ↑k = ↑j + 1
  · rw [if_pos h, if_pos (by omega), Nat.cast_sub (by omega), h]; congr 2; push_cast; /-> ⊢ (1 + 1 - (↑↑j + 1 + 1) + 1) * (1 - (1 + 1 - (↑↑j + 1 + 1))) = (↑↑j + 1) * (1 - ↑↑j) -/ ring
  --> h : ¬↑k = ↑j + 1
  · rw [if_neg h, if_neg (by omega)]
lemma raising_sign (j k : Sp) : (-1) ^ j.val * raising j k = -((-1) ^ k.val * raising j k) := by
  simp only [raising, of_apply]; split_ifs with h
  --> h : ↑j = ↑k + 1
  --> ⊢ (-1) ^ ↑j * ↑√((↑↑k + 1) * (↑twoS - ↑↑k)) = -((-1) ^ ↑k * ↑√((↑↑k + 1) * (↑twoS - ↑↑k)))
  · rw [h]; /-> ⊢ (-1) ^ (↑k + 1) * ↑√((↑↑k + 1) * (↑twoS - ↑↑k)) = -((-1) ^ ↑k * ↑√((↑↑k + 1) * (↑twoS - ↑↑k))) -/ ring
  --> h : ¬↑j = ↑k + 1  ⊢ (-1) ^ ↑j * 0 = -((-1) ^ ↑k * 0)
  · simp
lemma raising_star (j k : Sp) : star (raising j k) = raising j k := by
  simp only [raising, of_apply]; split_ifs
  --> h✝ : ↑j = ↑k + 1  ⊢ star ↑√((↑↑k + 1) * (↑twoS - ↑↑k)) = ↑√((↑↑k + 1) * (↑twoS - ↑↑k))
  exacts [Complex.conj_ofReal _, star_zero _]
lemma spinMatrix_rev (a : Fin 3) (j k : Sp) : (-1) ^ j.val * spinMatrix a j.rev k.rev = -((-1) ^ k.val * spinMatrix a k j) := by
  have h1 := raising_sign j k; have h2 := raising_sign k j
  --> h1 : (-1) ^ ↑j * raising j k = -((-1) ^ ↑k * raising j k)
  --> h2 : (-1) ^ ↑k * raising k j = -((-1) ^ ↑j * raising k j)
  fin_cases a
  --> ⊢ (-1) ^ ↑j * spinMatrix ((fun i => i) ⟨0, ⋯⟩) (Fin.rev j) (Fin.rev k) = -((-1) ^ ↑k * spinMatrix ((fun i => i) ⟨0, ⋯⟩) k j)
  · simp only [spinMatrix, Fin.zero_eta, cons_val_zero, Matrix.smul_apply, Matrix.add_apply, conjTranspose_apply, raising_star, raising_rev, smul_eq_mul]
    --> ⊢ (-1) ^ ↑j * (1 / 2 * (raising k j + raising j k)) = -((-1) ^ ↑k * (1 / 2 * (raising k j + raising j k)))
    linear_combination (h1 + h2) / 2
  --> ⊢ (-1) ^ ↑j * spinMatrix ((fun i => i) ⟨1, ⋯⟩) (Fin.rev j) (Fin.rev k) = -((-1) ^ ↑k * spinMatrix ((fun i => i) ⟨1, ⋯⟩) k j)
  · simp only [spinMatrix, Fin.mk_one, cons_val_one, cons_val_zero, Matrix.smul_apply, Matrix.sub_apply, conjTranspose_apply, raising_star, raising_rev, smul_eq_mul]
    --> ⊢ (-1) ^ ↑j * (-Complex.I / 2 * (raising k j - raising j k)) = -((-1) ^ ↑k * (-Complex.I / 2 * (raising k j - raising j k)))
    linear_combination Complex.I * (h1 - h2) / 2
  --> ⊢ (-1) ^ ↑j * spinMatrix ((fun i => i) ⟨2, ⋯⟩) (Fin.rev j) (Fin.rev k) = -((-1) ^ ↑k * spinMatrix ((fun i => i) ⟨2, ⋯⟩) k j)
  · change _ * diagonal _ _ _ = -(_ * diagonal _ _ _)
    --> ⊢ (-1) ^ ↑j * diagonal (fun k => ↑↑k - ↑twoS / 2) (Fin.rev j) (Fin.rev k) = -((-1) ^ ↑k * diagonal (fun k => ↑↑k - ↑twoS / 2) k j)
    by_cases h : j = k
    --> h : j = k
    · subst h; simp only [diagonal_apply_eq, Fin.val_rev]; rw [Nat.cast_sub j.2]; push_cast; /-> h1 h2 : (-1) ^ ↑j * raising j j = -((-1) ^ ↑j * raising j j)  ⊢ (-1) ^ ↑j * (1 + 1 - (↑↑j + 1) - 1 / 2) = -((-1) ^ ↑j * (↑↑j - 1 / 2)) -/ ring
    --> h : ¬j = k
    · rw [diagonal_apply_ne _ (by simpa), diagonal_apply_ne _ (Ne.symm h)]; /-> ⊢ (-1) ^ ↑j * 0 = -((-1) ^ ↑k * 0) -/ simp

lemma lower_raise : raisingᴴ * raising = diagonal fun k : Sp => ((k.val + 1) * (twoS - k.val) : ℂ) := by
  ext j k
  --> j k : Fin (twoS + 1)  ⊢ (raisingᴴ * raising) j k = diagonal (fun k => (↑↑k + 1) * (↑twoS - ↑↑k)) j k
  have hk := k.2
  --> hk : ↑k < twoS + 1
  simp only [mul_apply, conjTranspose_apply, raising_star]
  --> ⊢ ∑ x, raising x j * raising x k = diagonal (fun k => (↑↑k + 1) * (↑twoS - ↑↑k)) j k
  simp only [raising, of_apply, diagonal_apply]
  --> ⊢ (∑ x, (if ↑x = ↑j + 1 then ↑√((↑↑j + 1) * (↑twoS - ↑↑j)) else 0) * if ↑x = ↑k + 1 then ↑√((↑↑k + 1) * (↑twoS - ↑↑k)) else 0) = if j = k then (↑↑j + 1) * (↑twoS - ↑↑j) else 0
  split_ifs with h
  --> h : j = k  ⊢ … = (↑↑j + 1) * (↑twoS - ↑↑j)
  · subst h
    --> hk : ↑j < twoS + 1
    --> ⊢ (∑ x, … * if ↑x = ↑j + 1 then ↑√((↑↑j + 1) * (↑twoS - ↑↑j)) else 0) = (↑↑j + 1) * (↑twoS - ↑↑j)
    by_cases h : j.val = twoS
    --> h : ↑j = twoS
    · simp only [h, sub_self, mul_zero, Real.sqrt_zero, Complex.ofReal_zero, ite_self, sum_const_zero]
    --> h : ¬↑j = twoS
    rw [Fintype.sum_eq_single (⟨j.val + 1, by omega⟩ : Sp) fun i hi => by rw [if_neg fun e => hi (Fin.ext e), zero_mul]]
    --> ⊢ ((if ↑⟨↑j + 1, ⋯⟩ = ↑j + 1 then ↑√((↑↑j + 1) * (↑twoS - ↑↑j)) else 0) * if ↑⟨↑j + 1, ⋯⟩ = ↑j + 1 then ↑√((↑↑j + 1) * (↑twoS - ↑↑j)) else 0) = (↑↑j + 1) * (↑twoS - ↑↑j)
    rw [if_pos rfl, ← Complex.ofReal_mul, Real.mul_self_sqrt (mul_nonneg (by positivity) (sub_nonneg.2 (Nat.cast_le.2 (by omega))))]
    --> ⊢ ↑((↑↑j + 1) * (↑twoS - ↑↑j)) = (↑↑j + 1) * (↑twoS - ↑↑j)
    push_cast; /-> ⊢ (↑↑j + 1) * (1 - ↑↑j) = (↑↑j + 1) * (1 - ↑↑j) -/ rfl
  --> h : ¬j = k
  --> ⊢ (∑ x, (if ↑x = ↑j + 1 then ↑√((↑↑j + 1) * (↑twoS - ↑↑j)) else 0) * if ↑x = ↑k + 1 then ↑√((↑↑k + 1) * (↑twoS - ↑↑k)) else 0) = 0
  · refine sum_eq_zero fun i _ => ?_
    --> i : Fin (twoS + 1);  x✝ : i ∈ univ
    --> ⊢ ((if ↑i = ↑j + 1 then ↑√((↑↑j + 1) * (↑twoS - ↑↑j)) else 0) * if ↑i = ↑k + 1 then ↑√((↑↑k + 1) * (↑twoS - ↑↑k)) else 0) = 0
    split_ifs <;> first | exact absurd (Fin.ext (by omega)) h | simp only [mul_zero, zero_mul]
lemma raise_lower : raising * raisingᴴ = diagonal fun k : Sp => (k.val * (twoS + 1 - k.val) : ℂ) := by
  ext j k
  --> j k : Fin (twoS + 1)  ⊢ (raising * raisingᴴ) j k = diagonal (fun k => ↑↑k * (↑twoS + 1 - ↑↑k)) j k
  have := congrFun₂ lower_raise j.rev k.rev
  --> this : (raisingᴴ * raising) j.rev k.rev = diagonal (fun k => (↑↑k + 1) * (↑twoS - ↑↑k)) j.rev k.rev
  rw [mul_apply, ← Equiv.sum_comp Fin.revPerm] at this
  --> this : ∑ i, raisingᴴ j.rev (Fin.revPerm i) * raising (Fin.revPerm i) k.rev = …
  simp only [mul_apply, conjTranspose_apply, raising_star, Fin.revPerm_apply, raising_rev, diagonal_apply, Fin.rev_inj, Fin.val_rev] at this ⊢
  --> this : ∑ x, raising j x * raising k x = if j = k then (↑(twoS + 1 - (↑j + 1)) + 1) * (↑twoS - ↑(twoS + 1 - (↑j + 1))) else 0
  --> ⊢ ∑ x, raising j x * raising k x = if j = k then ↑↑j * (↑twoS + 1 - ↑↑j) else 0
  rw [this, Nat.cast_sub j.2]; congr 1; push_cast; /-> ⊢ (1 + 1 - (↑↑j + 1) + 1) * (1 - (1 + 1 - (↑↑j + 1))) = ↑↑j * (1 + 1 - ↑↑j) -/ ring
lemma casimir (x : Λ) : exchange x x = (twoS * (twoS + 2) / 4 : ℝ) • 1 := by
  rw [← Complex.coe_smul, ← onSite_one x, ← onSite_smul]
  --> ⊢ exchange x x = onSite (↑(↑twoS * (↑twoS + 2) / 4) • 1) x
  simp only [exchange, Fin.sum_univ_three, spin_eq, onSite_mul, ← onSite_add]; congr 1
  --> ⊢ spinMatrix 0 * spinMatrix 0 + spinMatrix 1 * spinMatrix 1 + spinMatrix 2 * spinMatrix 2 = ↑(↑twoS * (↑twoS + 2) / 4) • 1
  have : spinMatrix 0 * spinMatrix 0 + spinMatrix 1 * spinMatrix 1 = (1 / 2 : ℂ) • (raisingᴴ * raising + raising * raisingᴴ) := by
    simp only [spinMatrix, cons_val_zero, cons_val_one, smul_mul_smul, show -Complex.I / 2 * (-Complex.I / 2) = -1 / 4 by linear_combination Complex.I_mul_I / 4]
    --> ⊢ (1 / 2 * (1 / 2)) • ((raising + raisingᴴ) * (raising + raisingᴴ)) + (-1 / 4) • ((raising - raisingᴴ) * (raising - raisingᴴ)) = …
    simp only [mul_add, add_mul, mul_sub, sub_mul]; /-> ⊢ (1 / 2 * (1 / 2)) • (raising * raising + raisingᴴ * raising + (raising * raisingᴴ + raisingᴴ * raisingᴴ)) + (-1 / 4) • (raising * raising - raisingᴴ * raising - (raising * raisingᴴ - raisingᴴ * raisingᴴ)) = … -/ module
  rw [this, lower_raise, raise_lower, show spinMatrix 2 = diagonal _ from rfl, diagonal_mul_diagonal, ← diagonal_one]
  --> ⊢ ((1 / 2) • ((diagonal fun k => (↑↑k + 1) * (↑twoS - ↑↑k)) + diagonal fun k => ↑↑k * (↑twoS + 1 - ↑↑k)) + diagonal fun i => (↑↑i - ↑twoS / 2) * (↑↑i - ↑twoS / 2)) = ↑(↑twoS * (↑twoS + 2) / 4) • diagonal fun x => 1
  simp only [diagonal_add, ← diagonal_smul]; congr 1; ext k
  --> k : Sp
  --> ⊢ ((1 / 2) • fun i => (↑↑i + 1) * (↑twoS - ↑↑i) + ↑↑i * (↑twoS + 1 - ↑↑i)) k + (↑↑k - ↑twoS / 2) * (↑↑k - ↑twoS / 2) = (↑(↑twoS * (↑twoS + 2) / 4) • fun x => 1) k
  simp only [Pi.smul_apply, smul_eq_mul]; push_cast; /-> ⊢ 1 / 2 * ((↑↑k + 1) * (1 - ↑↑k) + ↑↑k * (1 + 1 - ↑↑k)) + (↑↑k - 1 / 2) * (↑↑k - 1 / 2) = 1 * (1 + 2) / 4 * 1 -/ ring

def tilt (ε : Λ → ℝ) (h : Λ → Fin 3 → ℝ) (a : Fin 3) (x : Λ) : Operator Λ := ε x • spin a x + h x a • 1
lemma tilt_star (ε : Λ → ℝ) (h a x) : (tilt ε h a x)ᴴ = tilt ε h a x := by
  rw [← star_eq_conjTranspose]; /-> ⊢ star (tilt ε h a x) = tilt ε h a x -/ simp [tilt]
def enr (c : Λ → Λ → ℝ) (ε : Λ → ℝ) (h : Λ → Fin 3 → ℝ) (ψ : (Λ → Sp) → ℂ) : ℝ :=
  ∑ a, ∑ x, ∑ y, c x y * nsq ((tilt ε h a x - tilt ε h a y) *ᵥ ψ)

structure Mirror (c : Λ → Λ → ℝ) (ε : Λ → ℝ) {K : Type} (e : K ⊕ K ≃ Λ) : Prop where
  sign : ∀ x, ε (e (.inr x)) = -ε (e (.inl x))
  same : ∀ x y, c (e (.inr x)) (e (.inr y)) = c (e (.inl x)) (e (.inl y))
  cross : ∀ x y, x ≠ y → c (e (.inl x)) (e (.inr y)) = 0
def fold {K : Type} (e : K ⊕ K ≃ Λ) (i : K → K ⊕ K) (x : Λ) : Λ := e (Sum.elim i i (e.symm x))
lemma sum_halves {K : Type} [Fintype K] (e : K ⊕ K ≃ Λ) (F : Λ → Λ → ℝ) : ∑ x, ∑ y, F x y =
    ∑ x, ∑ y, (F (e (.inl x)) (e (.inl y)) + F (e (.inl x)) (e (.inr y)) + (F (e (.inr x)) (e (.inl y)) + F (e (.inr x)) (e (.inr y)))) := by
  simp only [← e.sum_comp, Fintype.sum_sum_type, sum_add_distrib]; /-> ⊢ ∑ a₁, ∑ a₁_1, F (e (Sum.inl a₁)) (e (Sum.inl a₁_1)) + ∑ a₂, ∑ a₁, F (e (Sum.inr a₂)) (e (Sum.inl a₁)) + (∑ a₁, ∑ a₂, F (e (Sum.inl a₁)) (e (Sum.inr a₂)) + ∑ a₂, ∑ a₂_1, F (e (Sum.inr a₂)) (e (Sum.inr a₂_1))) = ∑ a₁, ∑ a₁_1, F (e (Sum.inl a₁)) (e (Sum.inl a₁_1)) + ∑ a₁, ∑ a₂, F (e (Sum.inl a₁)) (e (Sum.inr a₂)) + (∑ a₂, ∑ a₁, F (e (Sum.inr a₂)) (e (Sum.inl a₁)) + ∑ a₂, ∑ a₂_1, F (e (Sum.inr a₂)) (e (Sum.inr a₂_1))) -/ ring

lemma reflect {K : Type} [Fintype K] [DecidableEq K] {c : Λ → Λ → ℝ} {ε : Λ → ℝ} {e : K ⊕ K ≃ Λ} (m : Mirror c ε e)
    (c0 : ∀ x y, 0 ≤ c x y) (cs : ∀ x y, c x y = c y x) (h : Λ → Fin 3 → ℝ) (ψ : (Λ → Sp) → ℂ) :
    ∃ φ χ, nsq φ = nsq ψ ∧ nsq χ = nsq ψ ∧ enr c ε (h ∘ fold e .inl) φ + enr c ε (h ∘ fold e .inr) χ ≤ 2 * enr c ε h ψ := by
  let E : (Λ → Sp) ≃ (K → Sp) × (K → Sp) :=
    { toFun s := (fun x => s (e (.inl x)), fun x => (s (e (.inr x))).rev)
      invFun p x := Sum.elim p.1 (fun x => (p.2 x).rev) (e.symm x)
      left_inv s := by ext1 x; /-> s : Λ → Sp;  x : Λ  ⊢ (fun p x => (p.1 ⊕ᵥ fun x => Fin.rev (p.2 x)) (e.symm x)) ((fun s => (fun x => s (e (Sum.inl x)), fun x => Fin.rev (s (e (Sum.inr x))))) s) x = s x -/ obtain ⟨x | x, rfl⟩ := e.surjective x <;> simp
      right_inv p := by simp }
  let sg (w : K → Sp) : ℂ := ∏ x, (-1) ^ (w x).val
  let T (ψ : (Λ → Sp) → ℂ) : Operator K := .of fun u w => sg w * ψ (E.symm (u, w))
  have sgs (w) : sg w * sg w = 1 := by simp only [sg, ← prod_mul_distrib, ← mul_pow]; /-> ⊢ ∏ x, (-1 * -1) ^ ↑(w x) = 1 -/ simp
  have Ts (X) : ∃ ψ, T ψ = X := ⟨fun s => sg (E s).2 * X (E s).1 (E s).2, by ext u w; /-> X : Operator K;  u w : K → Fin (twoS + 1)  ⊢ T (fun s => sg (E s).2 * X (E s).1 (E s).2) u w = X u w -/ simp [T, ← mul_assoc, sgs]⟩
  have Tn (ψ) : nsq ψ = fro (T ψ) := by
    rw [fro_eq, nsq, ← E.symm.sum_comp, Fintype.sum_prod_type]; /-> ⊢ ∑ x, ∑ y, ‖ψ (E.symm (x, y))‖ ^ 2 = ∑ i, ∑ j, ‖T ψ i j‖ ^ 2 -/ simp [T, sg]
  have Tl (ψ a x) : T (spin a (e (.inl x)) *ᵥ ψ) = spin a x * T ψ := by
    ext u w
    --> u w : K → Fin (twoS + 1)  ⊢ T (spin a (e (Sum.inl x)) *ᵥ ψ) u w = (spin a x * T ψ) u w
    change sg w * _ = (spin a x *ᵥ fun u => T ψ u w) u
    --> ⊢ sg w * (spin a (e (Sum.inl x)) *ᵥ ψ) (E.symm (u, w)) = (spin a x *ᵥ fun u => T ψ u w) u
    simp only [spin_eq, onSite_mulVec, mul_sum, T, of_apply]
    --> ⊢ ∑ i, sg w * (spinMatrix a (E.symm (u, w) (e (Sum.inl x))) i * ψ (Function.update (E.symm (u, w)) (e (Sum.inl x)) i)) = ∑ k, spinMatrix a (u x) k * (sg w * ψ (E.symm (Function.update u x k, w)))
    refine sum_congr rfl fun k _ => ?_
    --> k : Sp;  x✝ : k ∈ univ
    --> ⊢ sg w * (spinMatrix a (E.symm (u, w) (e (Sum.inl x))) k * ψ (Function.update (E.symm (u, w)) (e (Sum.inl x)) k)) = …
    rw [mul_left_comm]; congr 2
    --> ⊢ E.symm (u, w) (e (Sum.inl x)) = u x
    · simp [E]
    --> ⊢ ψ (Function.update (E.symm (u, w)) (e (Sum.inl x)) k) = ψ (E.symm (Function.update u x k, w))
    · congr 1; ext1 y; /-> y : Λ  ⊢ Function.update (E.symm (u, w)) (e (Sum.inl x)) k y = E.symm (Function.update u x k, w) y -/ obtain ⟨y | y, rfl⟩ := e.surjective y <;> simp [E, Function.update_apply]
  have Tr (ψ a x) : T (spin a (e (.inr x)) *ᵥ ψ) = -(T ψ * spin a x) := by
    ext u w
    --> u w : K → Fin (twoS + 1)  ⊢ T (spin a (e (Sum.inr x)) *ᵥ ψ) u w = (-(T ψ * spin a x)) u w
    have : (T ψ * spin a x) u w = (onSite (spinMatrix a)ᵀ x *ᵥ T ψ u) w := by
      refine sum_congr rfl fun t _ => ?_
      --> t : K → Fin (twoS + 1);  x✝ : t ∈ univ
      --> ⊢ (fun j => T ψ u j) t * (fun j => spin a x j w) t = (fun j => onSite (spinMatrix a)ᵀ x w j) t * T ψ u t
      simp only [spin, onSite, of_apply, transpose_apply, eq_comm (a := t _), mul_comm]
    rw [Matrix.neg_apply, this]
    --> ⊢ T (spin a (e (Sum.inr x)) *ᵥ ψ) u w = -(onSite (spinMatrix a)ᵀ x *ᵥ T ψ u) w
    simp only [spin_eq, onSite_mulVec, mul_sum, T, of_apply, ← sum_neg_distrib]
    --> ⊢ ∑ i, sg w * (spinMatrix a (E.symm (u, w) (e (Sum.inr x))) i * ψ (Function.update (E.symm (u, w)) (e (Sum.inr x)) i)) = ∑ x_1, -((spinMatrix a)ᵀ (w x) x_1 * (sg (Function.update w x x_1) * ψ (E.symm (u, Function.update w x x_1))))
    rw [← Equiv.sum_comp Fin.revPerm]
    --> ⊢ ∑ i, sg w * (spinMatrix a (E.symm (u, w) (e (Sum.inr x))) (Fin.revPerm i) * ψ (Function.update (E.symm (u, w)) (e (Sum.inr x)) (Fin.revPerm i))) = …
    refine sum_congr rfl fun k _ => ?_
    --> k : Fin (twoS + 1);  x✝ : k ∈ univ
    --> ⊢ sg w * (spinMatrix a (E.symm (u, w) (e (Sum.inr x))) (Fin.revPerm k) * ψ (Function.update (E.symm (u, w)) (e (Sum.inr x)) (Fin.revPerm k))) = -((spinMatrix a)ᵀ (w x) k * (sg (Function.update w x k) * ψ (E.symm (u, Function.update w x k))))
    have h1 : Function.update (E.symm (u, w)) (e (.inr x)) k.rev = E.symm (u, Function.update w x k) := by
      ext1 y; /-> y : Λ  ⊢ Function.update (E.symm (u, w)) (e (Sum.inr x)) k.rev y = E.symm (u, Function.update w x k) y -/ obtain ⟨y | y, rfl⟩ := e.surjective y <;> simp [E, Function.update_apply, apply_ite Fin.rev]
    have h2 : E.symm (u, w) (e (.inr x)) = (w x).rev := by simp [E]
    have h3 (k) : sg (Function.update w x k) = (-1) ^ k.val * ∏ y ∈ univ.erase x, (-1) ^ (w y).val := by
      simp only [sg]; rw [← mul_prod_erase _ _ (mem_univ x), Function.update_self]; congr 1
      --> ⊢ ∏ x_1 ∈ univ.erase x, (-1) ^ ↑(Function.update w x k x_1) = ∏ y ∈ univ.erase x, (-1) ^ ↑(w y)
      exact prod_congr rfl fun y hy => by rw [Function.update_of_ne (ne_of_mem_erase hy)]
    have h4 := h3 (w x); rw [Function.update_eq_self] at h4
    --> h4 : sg w = (-1) ^ ↑(w x) * ∏ y ∈ univ.erase x, (-1) ^ ↑(w y)
    rw [Fin.revPerm_apply, h1, h2, h3, h4, transpose_apply]
    --> ⊢ ((-1) ^ ↑(w x) * ∏ y ∈ univ.erase x, (-1) ^ ↑(w y)) * (spinMatrix a (w x).rev k.rev * …) = -(spinMatrix a k (w x) * (((-1) ^ ↑k * ∏ y ∈ univ.erase x, (-1) ^ ↑(w y)) * ψ (E.symm (u, Function.update w x k))))
    linear_combination spinMatrix_rev a (w x) k * (∏ y ∈ univ.erase x, (-1) ^ (w y).val) * ψ (E.symm (u, Function.update w x k))
  have Tsub (ψ φ) : T (ψ - φ) = T ψ - T φ := by ext; /-> i✝ j✝ : K → Fin (twoS + 1)  ⊢ T (ψ - φ) i✝ j✝ = (T ψ - T φ) i✝ j✝ -/ simp [T, mul_sub]
  have Tt (h a x ψ) : T (tilt ε h a x *ᵥ ψ) = ε x • T (spin a x *ᵥ ψ) + h x a • T ψ := by
    ext; simp [T, tilt, add_mulVec, smul_mulVec]; /-> i✝ j✝ : K → Fin (twoS + 1)  ⊢ sg j✝ * (↑(ε x) * (spin a x *ᵥ ψ) (E.symm (i✝, j✝)) + ↑(h x a) * ψ (E.symm (i✝, j✝))) = ↑(ε x) * (sg j✝ * (spin a x *ᵥ ψ) (E.symm (i✝, j✝))) + ↑(h x a) * (sg j✝ * ψ (E.symm (i✝, j✝))) -/ ring
  have L (h a x ψ) : T (tilt ε h a (e (.inl x)) *ᵥ ψ) = tilt (fun x => ε (e (.inl x))) (fun x => h (e (.inl x))) a x * T ψ := by
    rw [Tt, Tl]; /-> ⊢ ε (e (Sum.inl x)) • (spin a x * T ψ) + h (e (Sum.inl x)) a • T ψ = … -/ simp [tilt, add_mul]
  have R (h a x ψ) : T (tilt ε h a (e (.inr x)) *ᵥ ψ) = T ψ * tilt (fun x => ε (e (.inl x))) (fun x => h (e (.inr x))) a x := by
    rw [Tt, Tr]; /-> ⊢ ε (e (Sum.inr x)) • -(T ψ * spin a x) + h (e (Sum.inr x)) a • T ψ = … -/ simp [tilt, mul_add, m.sign]
  obtain ⟨Y, Z, k1, k2, k3, k4, k5⟩ := kls (T ψ)
  --> Y Z : Matrix (K → Fin (twoS + 1)) (K → Fin (twoS + 1)) ℂ
  --> k1 : ∀ (C : Matrix (K → Fin (twoS + 1)) (K → Fin (twoS + 1)) ℂ), fro (C * Y) = fro (C * T ψ)
  --> k2 : ∀ (C : Matrix (K → Fin (twoS + 1)) (K → Fin (twoS + 1)) ℂ), fro (Z * C) = fro (T ψ * C)
  --> k3 : ∀ (C : Matrix (K → Fin (twoS + 1)) (K → Fin (twoS + 1)) ℂ), Cᴴ = C → fro (Y * C) = fro (C * T ψ)
  --> k4 : ∀ (C : Matrix (K → Fin (twoS + 1)) (K → Fin (twoS + 1)) ℂ), Cᴴ = C → fro (C * Z) = fro (T ψ * C)
  --> k5 : ∀ (C D : Matrix (K → Fin (twoS + 1)) (K → Fin (twoS + 1)) ℂ), Cᴴ = C → Dᴴ = D → fro (C * Y - Y * C) + fro (D * Z - Z * D) ≤ 2 * fro (C * T ψ - T ψ * D)
  obtain ⟨φ, rfl⟩ := Ts Y; obtain ⟨χ, rfl⟩ := Ts Z
  --> φ : (Λ → Sp) → ℂ
  --> k1 : ∀ (C : Matrix (K → Fin (twoS + 1)) (K → Fin (twoS + 1)) ℂ), fro (C * T φ) = fro (C * T ψ)
  --> k3 : ∀ (C : Matrix (K → Fin (twoS + 1)) (K → Fin (twoS + 1)) ℂ), Cᴴ = C → fro (T φ * C) = fro (C * T ψ)
  --> χ : (Λ → Sp) → ℂ
  --> k2 : ∀ (C : Matrix (K → Fin (twoS + 1)) (K → Fin (twoS + 1)) ℂ), fro (T χ * C) = fro (T ψ * C)
  --> k4 : ∀ (C : Matrix (K → Fin (twoS + 1)) (K → Fin (twoS + 1)) ℂ), Cᴴ = C → fro (C * T χ) = fro (T ψ * C)
  --> k5 : ∀ (C D : …), Cᴴ = C → Dᴴ = D → fro (C * T φ - T φ * C) + fro (D * T χ - T χ * D) ≤ 2 * fro (C * T ψ - T ψ * D)
  refine ⟨φ, χ, by simpa [Tn] using k1 1, by simpa [Tn] using k2 1, ?_⟩
  --> ⊢ enr c ε (h ∘ fold e Sum.inl) φ + enr c ε (h ∘ fold e Sum.inr) χ ≤ 2 * enr c ε h ψ
  simp only [enr, sum_halves e]
  simp only [← sum_add_distrib, mul_sum]
  refine sum_le_sum fun a _ => sum_le_sum fun x _ => sum_le_sum fun y _ => ?_
  --> a : Fin 3;  x✝² : a ∈ univ;  x : K;  x✝¹ : x ∈ univ;  y : K;  x✝ : y ∈ univ  ⊢ (long)
  simp only [Tn, sub_mulVec, Tsub, L, R, Function.comp, fold, Equiv.symm_apply_apply, Sum.elim_inl, Sum.elim_inr, ← sub_mul, ← mul_sub, m.same]
  rw [k1, k2, k3 _ (by simp [tilt_star]), k4 _ (by simp [tilt_star]), cs (e (.inr x))]
  by_cases hxy : x = y
  --> hxy : x = y  ⊢ (long)
  · subst hxy
    rw [fro_comm (T φ * _), fro_comm (T χ * _), fro_comm (T ψ * _)]
    have := mul_le_mul_of_nonneg_left (k5 _ _ (tilt_star (fun x => ε (e (.inl x))) (fun x => h (e (.inl x))) a x)
      (tilt_star (fun x => ε (e (.inl x))) (fun x => h (e (.inr x))) a x)) (c0 (e (.inl x)) (e (.inr x)))
    linarith
  --> hxy : ¬x = y  ⊢ (long)
  · rw [m.cross _ _ hxy, m.cross _ _ (Ne.symm hxy)]; linarith

lemma dominate {c : Λ → Λ → ℝ} {ε : Λ → ℝ} (c0 : ∀ x y, 0 ≤ c x y) (cs : ∀ x y, c x y = c y x)
    (hm : ∀ x y, c x y ≠ 0 → ∃ (K : Type) (_ : Fintype K) (e : K ⊕ K ≃ Λ) (k : K), Mirror c ε e ∧ e (.inl k) = x ∧ e (.inr k) = y)
    (E : ℝ) (hE : ∀ ψ, nsq ψ = 1 → E ≤ enr c ε 0 ψ) (h : Λ → Fin 3 → ℝ) (ψ) (hψ : nsq ψ = 1) : E ≤ enr c ε h ψ := by
  classical
  have : Nonempty {ψ : (Λ → Sp) → ℂ // nsq ψ = 1} := ⟨⟨ψ, hψ⟩⟩
  let g (f : Λ → Λ) := ⨅ ψ : {ψ // nsq ψ = 1}, enr c ε (h ∘ f) ψ.1
  have gl (f ψ) (hψ : nsq ψ = 1) : g f ≤ enr c ε (h ∘ f) ψ := by
    refine ciInf_le ⟨0, ?_⟩ (⟨ψ, hψ⟩ : {ψ // nsq ψ = 1})
    --> ⊢ 0 ∈ lowerBounds (Set.range fun ψ => enr c ε (h ∘ f) ↑ψ)
    rintro _ ⟨φ, rfl⟩
    --> φ : { ψ // nsq ψ = 1 }  ⊢ 0 ≤ (fun ψ => enr c ε (h ∘ f) ↑ψ) φ
    exact sum_nonneg fun _ _ => sum_nonneg fun _ _ => sum_nonneg fun _ _ => mul_nonneg (c0 _ _) (nsq_nonneg _)
  let n (f : Λ → Λ) := ∑ x, ∑ y, if f x = f y then 0 else c x y
  have i0 (p : Prop) [Decidable p] (x y) : 0 ≤ if p then 0 else c x y := by split_ifs; /-> h✝ : p  ⊢ 0 ≤ 0 -/ exacts [le_rfl, c0 _ _]
  have n0 (f) : 0 ≤ n f := sum_nonneg fun _ _ => sum_nonneg fun _ _ => i0 _ _ _
  refine le_of_forall_pos_le_add fun δ hδ => ?_
  --> δ : ℝ;  hδ : 0 < δ  ⊢ E ≤ enr c ε h ψ + δ
  obtain ⟨η, hη, hη'⟩ := exists_pos_mul_lt hδ (n id)
  --> η : ℝ;  hη : 0 < η;  hη' : n id * η < δ
  have : Nonempty (Λ → Λ) := ⟨id⟩
  obtain ⟨f, hf⟩ := Finite.exists_min fun f => g f + n f * η
  --> f : Λ → Λ;  hf : ∀ (x : Λ → Λ), g f + n f * η ≤ g x + n x * η
  have key (x y) (hc : c x y ≠ 0) : f x = f y := by
    by_contra hne
    --> hne : ¬f x = f y  ⊢ False
    obtain ⟨K, _, e, k, m, rfl, rfl⟩ := hm x y hc
    --> K : Type;  w✝ : Fintype K;  e : K ⊕ K ≃ Λ;  k : K;  m : Mirror c ε e
    --> hc : c (e (Sum.inl k)) (e (Sum.inr k)) ≠ 0;  hne : ¬f (e (Sum.inl k)) = f (e (Sum.inr k))
    have h1 : (g (f ∘ fold e .inl) + g (f ∘ fold e .inr)) / 2 ≤ g f := le_ciInf fun ψ => by
      --> hψ : nsq ψ✝ = 1;  ψ : { ψ // nsq ψ = 1 }
      --> ⊢ (g (f ∘ fold e Sum.inl) + g (f ∘ fold e Sum.inr)) / 2 ≤ enr c ε (h ∘ f) ↑ψ
      obtain ⟨φ, χ, a, b, d⟩ := reflect m c0 cs (h ∘ f) ψ
      --> φ χ : (Λ → Sp) → ℂ;  a : nsq φ = nsq ↑ψ;  b : nsq χ = nsq ↑ψ
      --> d : enr c ε ((h ∘ f) ∘ fold e Sum.inl) φ + enr c ε ((h ∘ f) ∘ fold e Sum.inr) χ ≤ 2 * enr c ε (h ∘ f) ↑ψ
      simp only [Function.comp_assoc] at d
      --> d : enr c ε (h ∘ f ∘ fold e Sum.inl) φ + enr c ε (h ∘ f ∘ fold e Sum.inr) χ ≤ 2 * enr c ε (h ∘ f) ↑ψ
      linarith [gl (f ∘ fold e .inl) φ (a.trans ψ.2), gl (f ∘ fold e .inr) χ (b.trans ψ.2)]
    have h2 : 2 * n f - (n (f ∘ fold e .inl) + n (f ∘ fold e .inr)) = 2 * ∑ x, ∑ y,
        ((if f (e (.inl x)) = f (e (.inr y)) then 0 else c (e (.inl x)) (e (.inr y))) +
        if f (e (.inr x)) = f (e (.inl y)) then 0 else c (e (.inl y)) (e (.inr x))) := by
      simp only [n, sum_halves e]
      simp only [← sum_add_distrib, mul_sum, ← sum_sub_distrib]
      refine sum_congr rfl fun x _ => sum_congr rfl fun y _ => ?_
      --> x : K;  x✝¹ : x ∈ univ;  y : K;  x✝ : y ∈ univ  ⊢ (long)
      simp only [Function.comp, fold, Equiv.symm_apply_apply, Sum.elim_inl, Sum.elim_inr, m.same]
      rw [cs (e (.inr x))]
      by_cases hxy : x = y
      --> hxy : x = y  ⊢ (long)
      · subst hxy; simp
      --> hxy : ¬x = y  ⊢ (long)
      · rw [m.cross _ _ hxy, m.cross _ _ (Ne.symm hxy)]; simp only [ite_self]; ring
    have h3 : 0 < 2 * n f - (n (f ∘ fold e .inl) + n (f ∘ fold e .inr)) := by
      rw [h2]
      --> ⊢ 0 < 2 * ∑ x, ∑ y, ((if f (e (Sum.inl x)) = f (e (Sum.inr y)) then 0 else c (e (Sum.inl x)) (e (Sum.inr y))) + if f (e (Sum.inr x)) = f (e (Sum.inl y)) then 0 else c (e (Sum.inl y)) (e (Sum.inr x)))
      refine mul_pos two_pos (sum_pos' (fun _ _ => sum_nonneg fun _ _ => add_nonneg (i0 _ _ _) (i0 _ _ _)) ⟨k, mem_univ _,
        sum_pos' (fun _ _ => add_nonneg (i0 _ _ _) (i0 _ _ _)) ⟨k, mem_univ _, add_pos_of_pos_of_nonneg ?_ (i0 _ _ _)⟩⟩)
      --> ⊢ 0 < if f (e (Sum.inl k)) = f (e (Sum.inr k)) then 0 else c (e (Sum.inl k)) (e (Sum.inr k))
      rw [if_neg hne]; /-> ⊢ 0 < c (e (Sum.inl k)) (e (Sum.inr k)) -/ exact (c0 _ _).lt_of_ne' hc
    linarith [hf (f ∘ fold e .inl), hf (f ∘ fold e .inr), mul_pos h3 hη]
  have h1 : E ≤ g f := le_ciInf fun ψ => (hE ψ ψ.2).trans_eq <|
    sum_congr rfl fun a _ => sum_congr rfl fun x _ => sum_congr rfl fun y _ => by
      --> hψ : nsq ψ✝ = 1;  ψ : { ψ // nsq ψ = 1 };  a : Fin 3;  x✝² : a ∈ univ;  x : Λ;  x✝¹ : x ∈ univ;  y : Λ
      --> x✝ : y ∈ univ
      --> ⊢ c x y * nsq ((tilt ε 0 a x - tilt ε 0 a y) *ᵥ ↑ψ) = c x y * nsq ((tilt ε (h ∘ f) a x - tilt ε (h ∘ f) a y) *ᵥ ↑ψ)
      by_cases hc : c x y = 0
      --> hc : c x y = 0
      · simp [hc]
      --> hc : ¬c x y = 0
      · simp [tilt, key x y hc]
  have h2 : g id ≤ enr c ε h ψ := gl id ψ hψ
  linarith [hf id, mul_nonneg (n0 f) hη.le]
end Spin

section Torus
variable {L : ℕ} [NeZero L]
lemma interlayer_pos : 0 < interlayer := by norm_num [interlayer]
/-- The six steps to a neighbour, and their couplings. -/
def stp {R : Type} [Ring R] : Fin 6 → R × R × R := ![(1, 0, 0), (-1, 0, 0), (0, 1, 0), (0, -1, 0), (0, 0, 1), (0, 0, -1)]
def Jd : Fin 6 → ℝ := ![1, 1, 1, 1, interlayer, interlayer]
lemma Jd_pos (d) : 0 < Jd d := by fin_cases d <;> simp [Jd, interlayer_pos]
def cpl (x y : Site L) : ℝ := ∑ d, if y - x = stp d then Jd d else 0
lemma cpl_nonneg (x y : Site L) : 0 ≤ cpl x y := sum_nonneg fun d _ => by split_ifs; /-> h✝ : y - x = stp d  ⊢ 0 ≤ Jd d -/ exacts [(Jd_pos d).le, le_rfl]
lemma cpl_sum {M : Type} [AddCommGroup M] [Module ℝ M] (x : Site L) (F : Site L → M) :
    ∑ y, cpl x y • F y = ∑ d, Jd d • F (x + stp d) := by
  simp only [cpl, sum_smul]; rw [sum_comm]; /-> ⊢ ∑ y, ∑ x_1, (if x_1 - x = stp y then Jd y else 0) • F x_1 = ∑ d, Jd d • F (x + stp d) -/ simp [sub_eq_iff_eq_add']
lemma cpl_symm (x y : Site L) : cpl x y = cpl y x := by
  unfold cpl; rw [← neg_sub y x]; generalize y - x = z
  --> z : Site L  ⊢ (∑ d, if z = stp d then Jd d else 0) = ∑ d, if -z = stp d then Jd d else 0
  rw [← Equiv.sum_comp (⟨![1, 0, 3, 2, 5, 4], ![1, 0, 3, 2, 5, 4], by decide, by decide⟩ : Fin 6 ≃ Fin 6)]
  --> ⊢ (∑ i, if z = stp ({ toFun := ![1, 0, 3, 2, 5, 4], invFun := ![1, 0, 3, 2, 5, 4], left_inv := ⋯, right_inv := ⋯ } i) then Jd ({ toFun := ![1, 0, 3, 2, 5, 4], invFun := ![1, 0, 3, 2, 5, 4], left_inv := ⋯, right_inv := ⋯ } i) else 0) = ∑ d, if -z = stp d then Jd d else 0
  refine sum_congr rfl fun d _ => if_congr ?_ ?_ rfl <;> fin_cases d <;> simp [stp, Jd, neg_eq_iff_eq_neg]
lemma cpl_step {x y : Site L} (h : cpl x y ≠ 0) : ∃ d, y = x + stp d := by
  obtain ⟨d, -, hd⟩ := exists_ne_zero_of_sum_ne_zero h
  --> d : Fin 6;  hd : (if y - x = stp d then Jd d else 0) ≠ 0
  exact ⟨d, by by_contra e; /-> e : ¬y = x + stp d  ⊢ False -/ simp [sub_eq_iff_eq_add', e] at hd⟩
lemma cpl_swap {M : Type} [AddCommGroup M] [Module ℝ M] (F : Site L → Site L → M) :
    ∑ x, ∑ y, cpl x y • F y x = ∑ x, ∑ y, cpl x y • F x y := by
  rw [sum_comm]; /-> ⊢ ∑ y, ∑ x, cpl x y • F y x = ∑ x, ∑ y, cpl x y • F x y -/ simp only [cpl_symm]
def flp {R : Type} [Ring R] (b : Bool) (x : R) : R := if b then -x else x
/-- The sixteen point symmetries. -/
def pnt {R : Type} [Ring R] (g : Bool × Bool × Bool × Bool) (x : R × R × R) : R × R × R :=
  if g.2.2.2 then (flp g.2.1 x.2.1, flp g.1 x.1, flp g.2.2.1 x.2.2) else (flp g.1 x.1, flp g.2.1 x.2.1, flp g.2.2.1 x.2.2)
lemma pnt_sub {R : Type} [CommRing R] (g) (x y : R × R × R) : pnt g x - pnt g y = pnt g (x - y) := by
  rcases g with ⟨_ | _, _ | _, _ | _, _ | _⟩ <;> simp [pnt, flp, neg_add_eq_sub, Prod.ext_iff]
lemma cpl_pnt (g) (t x y : Site L) : cpl (pnt g x + t) (pnt g y + t) = cpl x y := by
  unfold cpl; rw [add_sub_add_right_eq_sub, pnt_sub]; generalize y - x = z
  --> z : Site L  ⊢ (∑ d, if pnt g z = stp d then Jd d else 0) = ∑ d, if z = stp d then Jd d else 0
  let w (z : Site L) : ℝ := ∑ d, if z = stp d then Jd d else 0
  have h1 (a b c) : w (-a, b, c) = w (a, b, c) := by simp [w, Fin.sum_univ_six, stp, Jd, neg_eq_iff_eq_neg]; /-> ⊢ ((if a = -1 ∧ b = 0 ∧ c = 0 then 1 else 0) + if a = 1 ∧ b = 0 ∧ c = 0 then 1 else 0) = (if a = 1 ∧ b = 0 ∧ c = 0 then 1 else 0) + if a = -1 ∧ b = 0 ∧ c = 0 then 1 else 0 -/ ring
  have h2 (a b c) : w (a, -b, c) = w (a, b, c) := by simp [w, Fin.sum_univ_six, stp, Jd, neg_eq_iff_eq_neg]; /-> ⊢ ((((if a = 1 ∧ b = 0 ∧ c = 0 then 1 else 0) + if a = -1 ∧ b = 0 ∧ c = 0 then 1 else 0) + if a = 0 ∧ b = -1 ∧ c = 0 then 1 else 0) + if a = 0 ∧ b = 1 ∧ c = 0 then 1 else 0) = (((if a = 1 ∧ b = 0 ∧ c = 0 then 1 else 0) + if a = -1 ∧ b = 0 ∧ c = 0 then 1 else 0) + if a = 0 ∧ b = 1 ∧ c = 0 then 1 else 0) + if a = 0 ∧ b = -1 ∧ c = 0 then 1 else 0 -/ ring
  have h3 (a b c) : w (a, b, -c) = w (a, b, c) := by simp [w, Fin.sum_univ_six, stp, Jd, neg_eq_iff_eq_neg]; ring
  have h4 (a b c) : w (b, a, c) = w (a, b, c) := by simp [w, Fin.sum_univ_six, stp, Jd, and_left_comm (a := b = _)]; /-> ⊢ ((((if a = 0 ∧ b = 1 ∧ c = 0 then 1 else 0) + if a = 0 ∧ b = -1 ∧ c = 0 then 1 else 0) + if a = 1 ∧ b = 0 ∧ c = 0 then 1 else 0) + if a = -1 ∧ b = 0 ∧ c = 0 then 1 else 0) = (((if a = 1 ∧ b = 0 ∧ c = 0 then 1 else 0) + if a = -1 ∧ b = 0 ∧ c = 0 then 1 else 0) + if a = 0 ∧ b = 1 ∧ c = 0 then 1 else 0) + if a = 0 ∧ b = -1 ∧ c = 0 then 1 else 0 -/ ring
  change w _ = w _
  --> ⊢ w (pnt g z) = w z
  rcases g with ⟨_ | _, _ | _, _ | _, _ | _⟩ <;> simp [pnt, flp, h1, h2, h3, h4 z.1]

def sgn2 (a : ZMod 2) : ℝ := (-1) ^ a.val
lemma sgn2_add (a b : ZMod 2) : sgn2 (a + b) = sgn2 a * sgn2 b := by
  rw [sgn2, ZMod.val_add, ← neg_one_pow_eq_pow_mod_two, pow_add]; rfl
lemma sub_eq (hL : 2 ∣ L) (x : Site L) : sublattice x = sgn2 (ZMod.castHom hL (ZMod 2) (x.1 + x.2.1 + x.2.2)) := by
  rw [sublattice, neg_one_pow_eq_pow_mod_two, sgn2, ← ZMod.val_natCast, map_add, map_add]; /-> ⊢ (-1) ^ (↑(x.1.val + x.2.1.val + x.2.2.val)).val = (-1) ^ ((ZMod.castHom hL (ZMod 2)) x.1 + (ZMod.castHom hL (ZMod 2)) x.2.1 + (ZMod.castHom hL (ZMod 2)) x.2.2).val -/ simp
lemma sub_add' (hL : 2 ∣ L) (x y : Site L) : sublattice (x + y) = sublattice x * sublattice y := by
  simp only [sub_eq hL, ← sgn2_add, ← map_add]; congr 2; simp; /-> ⊢ x.1 + y.1 + (x.2.1 + y.2.1) + (x.2.2 + y.2.2) = x.1 + x.2.1 + x.2.2 + (y.1 + y.2.1 + y.2.2) -/ ring
lemma sub_pnt (hL : 2 ∣ L) (g) (x : Site L) : sublattice (pnt g x) = sublattice x := by
  simp only [sub_eq hL, pnt, flp]; congr 1
  split_ifs <;> simp only [map_add, map_neg, ZMod.neg_eq_self_mod_two] <;> ring
lemma sub_sq' (x : Site L) : sublattice x * sublattice x = 1 := by simp [sublattice, ← mul_pow]
lemma sub_stp (hL : 2 ∣ L) (d) : sublattice (stp d : Site L) = -1 := by
  have : (stp d : Site L).1 + (stp d).2.1 + (stp d).2.2 = 1 ∨ (stp d : Site L).1 + (stp d).2.1 + (stp d).2.2 = -1 := by
    fin_cases d <;> simp [stp]
  rw [sub_eq hL]
  --> ⊢ sgn2 ((ZMod.castHom hL (ZMod 2)) ((stp d).1 + (stp d).2.1 + (stp d).2.2)) = -1
  rcases this with h | h <;> simp only [h, map_neg, map_one, ZMod.neg_eq_self_mod_two] <;> exact pow_one _

lemma half_facts (n : ℕ) (hn : L = 2 * n) : ∃ p : ZMod L → Prop, p 0 ∧ (∀ z, p (-1 - z) ↔ ¬p z) ∧
    ∀ z, ¬(p z ↔ p (z + 1)) → z + 1 = -1 - z := by
  have := NeZero.pos L
  --> this : 0 < L
  have v (z : ZMod L) : (-1 - z).val = L - 1 - z.val := by
    have := z.val_lt
    --> this : z.val < L
    rw [← ZMod.val_cast_of_lt (a := L - 1 - z.val) (n := L) (by omega), Nat.cast_sub (by omega), Nat.cast_sub (by omega)]; /-> ⊢ (-1 - z).val = (↑L - ↑1 - ↑z.val).val -/ simp
  refine ⟨fun z => z.val < n, by simp; omega, fun z => by have := z.val_lt; simp only [v]; omega, fun z => ?_⟩
  --> z : ZMod L  ⊢ ¬((fun z => z.val < n) z ↔ (fun z => z.val < n) (z + 1)) → z + 1 = -1 - z
  have := z.val_lt
  --> this : z.val < L
  rw [← (ZMod.val_injective L).eq_iff]
  --> ⊢ ¬((fun z => z.val < n) z ↔ (fun z => z.val < n) (z + 1)) → (z + 1).val = (-1 - z).val
  simp only [v, ZMod.val_add, ZMod.val_one_eq_one_mod, Nat.add_mod_mod]
  --> ⊢ ¬(z.val < n ↔ (z.val + 1) % L < n) → (z.val + 1) % L = L - 1 - z.val
  by_cases h : z.val + 1 = L
  --> h : z.val + 1 = L
  · rw [h, Nat.mod_self]; /-> ⊢ ¬(z.val < n ↔ 0 < n) → 0 = L - 1 - z.val -/ omega
  --> h : ¬z.val + 1 = L
  · rw [Nat.mod_eq_of_lt (by omega)]; /-> ⊢ ¬(z.val < n ↔ z.val + 1 < n) → z.val + 1 = L - 1 - z.val -/ omega

lemma mirrors (hL : 2 ∣ L) (x y : Site L) (hc : cpl x y ≠ 0) :
    ∃ (K : Type) (_ : Fintype K) (e : K ⊕ K ≃ Site L) (k : K), Mirror cpl sublattice e ∧ e (.inl k) = x ∧ e (.inr k) = y := by
  classical
  obtain ⟨d, rfl⟩ := cpl_step hc
  --> d : Fin 6;  hc : cpl x (x + stp d) ≠ 0
  --> ⊢ ∃ K x_1 e k, Mirror cpl sublattice e ∧ e (Sum.inl k) = x ∧ e (Sum.inr k) = x + stp d
  obtain ⟨p, p0, p1, p2⟩ := half_facts _ hL.choose_spec
  --> p : ZMod L → Prop;  p0 : p 0;  p1 : ∀ (z : ZMod L), p (-1 - z) ↔ ¬p z
  --> p2 : ∀ (z : ZMod L), ¬(p z ↔ p (z + 1)) → z + 1 = -1 - z
  let ip (a b : Site L) := a.1 * b.1 + a.2.1 * b.2.1 + a.2.2 * b.2.2
  let κ (z : Site L) := ip (x - z) (stp d)
  let θ (z : Site L) : Site L := z + (2 * κ z + 1) • stp d
  have dd : ip (stp d) (stp d) = 1 := by fin_cases d <;> simp [ip, stp]
  have κa (z) (r : ZMod L) (w) : κ (z + r • w) = κ z - r * ip w (stp d) := by simp [κ, ip]; /-> ⊢ (x.1 - (z.1 + r * w.1)) * (stp d).1 + (x.2.1 - (z.2.1 + r * w.2.1)) * (stp d).2.1 + (x.2.2 - (z.2.2 + r * w.2.2)) * (stp d).2.2 = (x.1 - z.1) * (stp d).1 + (x.2.1 - z.2.1) * (stp d).2.1 + (x.2.2 - z.2.2) * (stp d).2.2 - r * (w.1 * (stp d).1 + w.2.1 * (stp d).2.1 + w.2.2 * (stp d).2.2) -/ ring
  have κθ (z) : κ (θ z) = -1 - κ z := by simp only [θ, κa, dd]; /-> ⊢ κ z - (2 * κ z + 1) * 1 = -1 - κ z -/ ring
  have θθ (z) : θ (θ z) = z := by
    change θ z + (2 * κ (θ z) + 1) • _ = z
    --> ⊢ θ z + (2 * κ (θ z) + 1) • stp d = z
    rw [κθ]; simp only [θ]; /-> ⊢ z + (2 * κ z + 1) • stp d + (2 * (-1 - κ z) + 1) • stp d = z -/ module
  have κx : κ x = 0 := by simp [κ, ip]
  have θx : θ x = x + stp d := by simp [θ, κx]
  obtain ⟨g, hg⟩ : ∃ g, ∀ z, θ z = pnt g z + θ 0 := by
    refine ⟨(d.val / 2 == 0, d.val / 2 == 1, d.val / 2 == 2, false), fun z => ?_⟩
    --> z : Site L  ⊢ θ z = pnt (↑d / 2 == 0, ↑d / 2 == 1, ↑d / 2 == 2, false) z + θ 0
    fin_cases d <;> simp [θ, κ, ip, stp, pnt, flp, Prod.ext_iff] <;> ring
  have cases (d') : ip (stp d') (stp d) = 0 ∨ (stp d' : Site L) = stp d ∨ (stp d' : Site L) = -stp d := by
    simp only [ip]; clear * -
    --> ⊢ (stp d').1 * (stp d).1 + (stp d').2.1 * (stp d).2.1 + (stp d').2.2 * (stp d).2.2 = 0 ∨ stp d' = stp d ∨ stp d' = -stp d
    fin_cases d <;> fin_cases d' <;> simp [stp]
  let e : {z // p (κ z)} ⊕ {z // p (κ z)} ≃ Site L :=
    { toFun := Sum.elim (·.1) (θ ·.1)
      invFun z := if h : p (κ z) then .inl ⟨z, h⟩ else .inr ⟨θ z, by rwa [κθ, p1]⟩
      left_inv := by rintro (z | z) <;> simp [z.2, κθ, p1, θθ]
      right_inv z := by by_cases h : p (κ z) <;> simp [h, θθ] }
  refine ⟨_, inferInstance, e, ⟨x, by rwa [κx]⟩, ⟨fun z => ?_, fun z w => ?_, fun z w hne => ?_⟩, rfl, θx⟩
  --> z : { z // p (κ z) }  ⊢ sublattice (e (Sum.inr z)) = -sublattice (e (Sum.inl z))
  · change sublattice (θ z) = -sublattice z.1
    have := congrArg sublattice θx
    --> this : sublattice (θ x) = sublattice (x + stp d)
    rw [hg] at this ⊢
    --> this : sublattice (pnt g x + θ 0) = sublattice (x + stp d)
    --> ⊢ sublattice (pnt g ↑z + θ 0) = -sublattice ↑z
    simp only [sub_add' hL, sub_pnt hL, sub_stp hL] at this ⊢
    --> this : sublattice x * sublattice (θ 0) = sublattice x * -1
    --> ⊢ sublattice ↑z * sublattice (θ 0) = -sublattice ↑z
    rw [mul_left_cancel₀ (left_ne_zero_of_mul_eq_one (sub_sq' x)) this]; /-> ⊢ sublattice ↑z * -1 = -sublattice ↑z -/ ring
  --> z w : { z // p (κ z) }  ⊢ cpl (e (Sum.inr z)) (e (Sum.inr w)) = cpl (e (Sum.inl z)) (e (Sum.inl w))
  · change cpl (θ z) (θ w) = _
    --> ⊢ cpl (θ ↑z) (θ ↑w) = cpl (e (Sum.inl z)) (e (Sum.inl w))
    rw [hg z, hg w, cpl_pnt]; /-> ⊢ cpl ↑z ↑w = cpl (e (Sum.inl z)) (e (Sum.inl w)) -/ rfl
  --> z w : { z // p (κ z) };  hne : z ≠ w  ⊢ cpl (e (Sum.inl z)) (e (Sum.inr w)) = 0
  · by_contra h
    --> h : ¬cpl (e (Sum.inl z)) (e (Sum.inr w)) = 0  ⊢ False
    obtain ⟨d', (hd : θ w = z.1 + stp d')⟩ := cpl_step h
    --> d' : Fin 6;  hd : θ ↑w = ↑z + stp d'
    have hw : ¬p (κ (θ w)) := by rw [κθ, p1]; /-> ⊢ ¬¬p (κ ↑w) -/ simpa using w.2
    have hz := z.2
    --> hz : p (κ ↑z)
    rw [hd, ← one_smul (ZMod L) (stp d'), κa, one_mul] at hw
    --> hw : ¬p (κ ↑z - ip (stp d') (stp d))
    refine hne (Subtype.ext ?_)
    --> ⊢ ↑z = ↑w
    rw [← θθ z, ← θθ w, hd]; congr 1
    --> ⊢ θ ↑z = ↑z + stp d'
    rcases cases d' with h | h | h
    --> h : ip (stp d') (stp d) = 0
    · simp [h, hz] at hw
    --> h : stp d' = stp d
    · rw [h, dd] at hw
      --> hw : ¬p (κ ↑z - 1)
      have := p2 (κ z - 1) (by simp [hw, hz])
      --> this : κ ↑z - 1 + 1 = -1 - (κ ↑z - 1)
      simp [θ, h, show 2 * κ z + 1 = 1 by linear_combination this]
    --> h : stp d' = -stp d
    · rw [h, show ip (-stp d) (stp d) = -1 by rw [← dd]; simp [ip]; ring, sub_neg_eq_add] at hw
      --> hw : ¬p (κ ↑z + 1)
      have := p2 (κ z) (by simp [hw, hz])
      --> this : κ ↑z + 1 = -1 - κ ↑z
      simp [θ, h, show 2 * κ z + 1 = -1 by linear_combination this]

lemma exchange_symm {Λ : Type} [Fintype Λ] [DecidableEq Λ] (x y : Λ) : exchange x y = exchange y x := by
  by_cases h : x = y
  --> h : x = y
  · rw [h]
  --> h : ¬x = y
  · exact sum_congr rfl fun a _ => onSite_comm _ _ h
lemma ham_eq : hamiltonian L = (1 / 2 : ℝ) • ∑ x, ∑ y, cpl x y • exchange x y := by
  have k (t : Site L) : ∑ x, exchange x (x + -t) = ∑ x, exchange x (x + t) := by
    rw [← Equiv.sum_comp (Equiv.addRight t)]; /-> ⊢ ∑ i, exchange ((Equiv.addRight t) i) ((Equiv.addRight t) i + -t) = ∑ x, exchange x (x + t) -/ simp [exchange_symm]
  have a := k (1, 0, 0); have b := k (0, 1, 0); have c := k (0, 0, 1)
  --> a : ∑ x, exchange x (x + -(1, 0, 0)) = ∑ x, exchange x (x + (1, 0, 0))
  --> b : ∑ x, exchange x (x + -(0, 1, 0)) = ∑ x, exchange x (x + (0, 1, 0))
  --> c : ∑ x, exchange x (x + -(0, 0, 1)) = ∑ x, exchange x (x + (0, 0, 1))
  simp only [Prod.neg_mk, neg_zero] at a b c
  --> a : ∑ x, exchange x (x + (-1, 0, 0)) = ∑ x, exchange x (x + (1, 0, 0))
  --> b : ∑ x, exchange x (x + (0, -1, 0)) = ∑ x, exchange x (x + (0, 1, 0))
  --> c : ∑ x, exchange x (x + (0, 0, -1)) = ∑ x, exchange x (x + (0, 0, 1))
  simp only [cpl_sum, Fin.sum_univ_six, hamiltonian, sum_add_distrib, ← smul_sum]
  --> ⊢ ∑ x, exchange x (x + (1, 0, 0)) + ∑ x, exchange x (x + (0, 1, 0)) + interlayer • ∑ x, exchange x (x + (0, 0, 1)) = (1 / 2) • (Jd 0 • ∑ x, exchange x (x + stp 0) + Jd 1 • ∑ x, exchange x (x + stp 1) + Jd 2 • ∑ x, exchange x (x + stp 2) + Jd 3 • ∑ x, exchange x (x + stp 3) + Jd 4 • ∑ x, exchange x (x + stp 4) + Jd 5 • ∑ x, exchange x (x + stp 5))
  simp [stp, Jd, a, b, c]; /-> ⊢ … = 2⁻¹ • ∑ x, exchange x (x + (1, 0, 0)) + 2⁻¹ • ∑ x, exchange x (x + (1, 0, 0)) + 2⁻¹ • ∑ x, exchange x (x + (0, 1, 0)) + 2⁻¹ • ∑ x, exchange x (x + (0, 1, 0)) + 2⁻¹ • interlayer • ∑ x, exchange x (x + (0, 0, 1)) + 2⁻¹ • interlayer • ∑ x, exchange x (x + (0, 0, 1)) -/ module

def lap (h : Site L → ℝ) (x : Site L) : ℝ := ∑ y, cpl x y * (h x - h y)
lemma lap_sum (h f : Site L → ℝ) : ∑ x, ∑ y, cpl x y * ((h x - h y) * (f x - f y)) = 2 * ∑ x, lap h x * f x := by
  have := cpl_swap fun x y : Site L => (h x - h y) * f x
  --> this : ∑ x, ∑ y, cpl x y • ((h y - h x) * f y) = ∑ x, ∑ y, cpl x y • ((h x - h y) * f x)
  simp only [smul_eq_mul] at this
  --> this : ∑ x, ∑ x_1, cpl x x_1 * ((h x_1 - h x) * f x_1) = ∑ x, ∑ x_1, cpl x x_1 * ((h x - h x_1) * f x)
  simp only [lap, sum_mul, mul_assoc, two_mul]
  --> ⊢ … = ∑ x, ∑ x_1, cpl x x_1 * ((h x - h x_1) * f x) + ∑ x, ∑ x_1, cpl x x_1 * ((h x - h x_1) * f x)
  nth_rw 1 [← this]; simp only [← sum_add_distrib]; congr! 2; /-> x✝¹ : Site L;  a✝¹ : x✝¹ ∈ univ;  x✝ : Site L;  a✝ : x✝ ∈ univ  ⊢ cpl x✝¹ x✝ * ((h x✝¹ - h x✝) * (f x✝¹ - f x✝)) = cpl x✝¹ x✝ * ((h x✝ - h x✝¹) * f x✝) + cpl x✝¹ x✝ * ((h x✝¹ - h x✝) * f x✝¹) -/ ring

/-- Gaussian domination. -/
theorem gauss (hL : 2 ∣ L) {ψ} (hψ : IsGroundState (hamiltonian L) ψ) (h : Site L → ℝ) (e : Fin 3 → ℝ) (χ) :
    0 ≤ ev χ (hamiltonian L - ev ψ (hamiltonian L) • 1 + ∑ a, e a • ∑ x, (lap h x * sublattice x) • spin a x +
      ((∑ a, e a ^ 2) * (∑ x, lap h x * h x) / 2) • 1) := by
  have ex (h : Site L → ℝ) (χ) (hχ : nsq χ = 1) : enr cpl sublattice (fun x a => e a * h x) χ =
      ∑ x : Site L, ∑ y, cpl x y * ev χ (exchange x x + exchange y y) + 4 * ev χ (hamiltonian L) +
      ∑ a, (2 * e a * ∑ x, ∑ y, cpl x y * ((h x - h y) * (sublattice x * ev χ (spin a x) - sublattice y * ev χ (spin a y))) +
      e a ^ 2 * ∑ x, ∑ y, cpl x y * ((h x - h y) * (h x - h y))) := by
    simp only [enr, ham_eq, exchange, map_sum, map_add, map_smul, smul_eq_mul, mul_sum, ← sum_add_distrib]
    simp only [sum_comm (s := (univ : Finset (Fin 3))) (t := (univ : Finset (Site L))), ← sum_add_distrib]
    refine sum_congr rfl fun x _ => sum_congr rfl fun y _ => sum_congr rfl fun a _ => ?_
    --> x : Site L;  x✝² : x ∈ univ;  y : Site L;  x✝¹ : y ∈ univ;  a : Fin 3;  x✝ : a ∈ univ
    --> ⊢ cpl x y * nsq ((tilt sublattice (fun x a => e a * h x) a x - tilt sublattice (fun x a => e a * h x) a y) *ᵥ χ) = cpl x y * ((ev χ) (spin a x * spin a x) + (ev χ) (spin a y * spin a y)) + 4 * (1 / 2 * (cpl x y * (ev χ) (spin a x * spin a y))) + (2 * e a * (cpl x y * …) + e a ^ 2 * (cpl x y * ((h x - h y) * (h x - h y))))
    by_cases hc : cpl x y = 0
    --> hc : cpl x y = 0
    · simp [hc]
    --> hc : ¬cpl x y = 0
    have hy : sublattice y = -sublattice x := by obtain ⟨d, rfl⟩ := cpl_step hc; rw [sub_add' hL, sub_stp hL]; /-> d : Fin 6;  x✝ : x + stp d ∈ univ;  hc : ¬cpl x (x + stp d) = 0  ⊢ sublattice x * -1 = -sublattice x -/ ring
    have hs := ev_star χ (spin a x * spin a y)
    --> hs : (ev χ) (star (spin a x * spin a y)) = (ev χ) (spin a x * spin a y)
    simp only [star_mul, spin_star] at hs
    --> hs : (ev χ) (spin a y * spin a x) = (ev χ) (spin a x * spin a y)
    rw [← ev_sq, star_sub, star_eq_conjTranspose, star_eq_conjTranspose, tilt_star, tilt_star]
    --> ⊢ cpl x y * (ev χ) (… * (tilt sublattice (fun x a => e a * h x) a x - tilt sublattice (fun x a => e a * h x) a y)) = …
    simp only [tilt, sub_mul, mul_sub, add_mul, mul_add, smul_mul_smul, map_add, map_sub, map_smul, mul_one, one_mul, ev_one, hχ, hs, hy, smul_eq_mul]
    rcases mul_self_eq_one_iff.1 (sub_sq' x) with q | q <;> rw [q] <;> ring
  obtain ⟨C, hC⟩ : ∃ C : ℝ, ∀ x : Site L, exchange x x = C • 1 := ⟨_, casimir⟩
  refine ev_nonneg_of_states _ (fun χ hχ => ?_) χ
  --> hχ : nsq χ = 1
  have := dominate cpl_nonneg cpl_symm (mirrors hL) (∑ x : Site L, ∑ y, cpl x y * (C + C) + 4 * ev ψ (hamiltonian L))
    (fun φ hφ => by
      --> φ : (Site L → Sp) → ℂ;  hφ : nsq φ = 1
      --> ⊢ ∑ x, ∑ y, cpl x y * (C + C) + 4 * (ev ψ) (hamiltonian L) ≤ enr cpl sublattice 0 φ
      have h1 := ex 0 φ hφ
      --> h1 : enr cpl sublattice (fun x a => e a * 0 x) φ = ∑ x, ∑ y, cpl x y * (ev φ) (exchange x x + exchange y y) + 4 * (ev φ) (hamiltonian L) + ∑ a, (2 * e a * ∑ x, ∑ y, cpl x y * ((0 x - 0 y) * (sublattice x * (ev φ) (spin a x) - sublattice y * (ev φ) (spin a y))) + e a ^ 2 * ∑ x, ∑ y, cpl x y * ((0 x - 0 y) * (0 x - 0 y)))
      have h2 : ev ψ _ ≤ ev φ _ := hψ.2 φ hφ
      --> h2 : (ev ψ) (hamiltonian L) ≤ (ev φ) (hamiltonian L)
      simp [hC, ev_one, hφ] at h1
      --> h1 : enr cpl sublattice (fun x a => 0) φ = ∑ x, ∑ x_1, cpl x x_1 * (C + C) + 4 * (ev φ) (hamiltonian L)
      erw [h1]; linarith) (fun x a => e a * h x) χ hχ
  --> this : ∑ x, ∑ y, cpl x y * (C + C) + 4 * (ev ψ) (hamiltonian L) ≤ enr cpl sublattice (fun x a => e a * h x) χ
  rw [ex h χ hχ] at this
  --> this : … ≤ ∑ x, ∑ y, cpl x y * (ev χ) (exchange x x + exchange y y) + 4 * (ev χ) (hamiltonian L) + ∑ a, (2 * e a * ∑ x, ∑ y, cpl x y * ((h x - h y) * (sublattice x * (ev χ) (spin a x) - sublattice y * (ev χ) (spin a y))) + e a ^ 2 * ∑ x, ∑ y, cpl x y * ((h x - h y) * (h x - h y)))
  simp only [lap_sum, hC, map_add, map_sub, map_sum, map_smul, ev_one, hχ, smul_eq_mul, mul_one, Fin.sum_univ_three, mul_assoc] at this ⊢
  --> this : … ≤ ∑ x, ∑ y, cpl x y * (C + C) + 4 * (ev χ) (hamiltonian L) + (2 * (e 0 * (2 * ∑ x, lap h x * (sublattice x * (ev χ) (spin 0 x)))) + e 0 ^ 2 * (2 * ∑ x, lap h x * h x) + (2 * (e 1 * (2 * ∑ x, lap h x * (sublattice x * (ev χ) (spin 1 x)))) + e 1 ^ 2 * (2 * ∑ x, lap h x * h x)) + (2 * (e 2 * (2 * ∑ x, lap h x * (sublattice x * (ev χ) (spin 2 x)))) + e 2 ^ 2 * (2 * ∑ x, lap h x * h x)))
  --> ⊢ 0 ≤ (ev χ) (hamiltonian L) - (ev ψ) (hamiltonian L) + (e 0 * ∑ x, lap h x * (sublattice x * (ev χ) (spin 0 x)) + e 1 * ∑ x, lap h x * (sublattice x * (ev χ) (spin 1 x)) + e 2 * ∑ x, lap h x * (sublattice x * (ev χ) (spin 2 x))) + ((e 0 ^ 2 + e 1 ^ 2 + e 2 ^ 2) * ∑ x, lap h x * h x) / 2
  linarith
end Torus
end Neel
end

/-! ## An upper bound on the lattice Green's function -/
noncomputable section
namespace Neel
open Finset Real
variable {L : ℕ} [NeZero L]
abbrev Z3 := ℤ × ℤ × ℤ
def toSite (L : ℕ) (x : Z3) : Site L := (x.1, x.2.1, x.2.2)
lemma toSite_add (x y : Z3) : toSite L (x + y) = toSite L x + toSite L y := by simp [toSite]
lemma toSite_sub (x y : Z3) : toSite L (x - y) = toSite L x - toSite L y := by simp [toSite]
lemma toSite_stp (d) : toSite L (stp d) = stp d := by fin_cases d <;> simp [toSite, stp]
lemma toSite_pnt (g x) : toSite L (pnt g x) = pnt g (toSite L x) := by
  rcases g with ⟨_ | _, _ | _, _ | _, _ | _⟩ <;> simp [pnt, flp, toSite]
def Within (r : ℤ) (x : Z3) : Prop := |x.1| ≤ r ∧ |x.2.1| ≤ r ∧ |x.2.2| ≤ r
lemma toSite_inj {r : ℤ} (hL : 2 * r < L) {x y : Z3} (hx : Within r x) (hy : Within r y) (h : toSite L x = toSite L y) : x = y := by
  have k {a b : ℤ} (ha : |a| ≤ r) (hb : |b| ≤ r) (h : (a : ZMod L) = b) : a = b := by
    have := Int.eq_zero_of_abs_lt_dvd ((ZMod.intCast_eq_intCast_iff_dvd_sub _ _ _).1 h) (by linarith [abs_sub b a]); /-> this : b - a = 0 -/ omega
  simp only [toSite, Prod.ext_iff] at h ⊢
  --> h : ↑x.1 = ↑y.1 ∧ ↑x.2.1 = ↑y.2.1 ∧ ↑x.2.2 = ↑y.2.2  ⊢ x.1 = y.1 ∧ x.2.1 = y.2.1 ∧ x.2.2 = y.2.2
  exact ⟨k hx.1 hy.1 h.1, k hx.2.1 hy.2.1 h.2.1, k hx.2.2 hy.2.2 h.2.2⟩
lemma L_pos : (0 : ℝ) < L := Nat.cast_pos.2 (NeZero.pos L)
lemma card_site : (Fintype.card (Site L) : ℝ) = L ^ 3 := by simp; /-> ⊢ ↑L * (↑L * ↑L) = ↑L ^ 3 -/ ring

def ch (k : ZMod L) : ℂ := ZMod.stdAddChar k
lemma ch_add (a b : ZMod L) : ch (a + b) = ch a * ch b := AddChar.map_add_eq_mul _ _ _
lemma ch_neg (a : ZMod L) : ch (-a) = star (ch a) := AddChar.map_neg_eq_conj _ _
lemma ch_norm (a : ZMod L) : ‖ch a‖ = 1 := by simp [ch]
lemma ch_sum (x : ZMod L) : ∑ k, ch (k * (x : ZMod L)) = if x = 0 then (L : ℂ) else 0 := by
  simpa [ch] using AddChar.sum_mulShift x (ZMod.isPrimitive_stdAddChar L)
/-- The square of the sine of half the wave number. -/
def sn (k : ZMod L) : ℝ := (1 - (ch k).re) / 2
lemma sn_eq (k : ZMod L) : (sn k : ℂ) = (2 - ch k - ch (-k)) / 4 := by
  simp [sn, ch_neg, Complex.re_eq_add_conj]; /-> ⊢ (1 - (ch k + (starRingEnd ℂ) (ch k)) / 2) / 2 = (2 - ch k - (starRingEnd ℂ) (ch k)) / 4 -/ ring
lemma sn_mem (k : ZMod L) : 0 ≤ sn k ∧ sn k ≤ 1 := by
  have := abs_le.1 ((Complex.abs_re_le_norm _).trans (ch_norm k).le)
  --> this : -1 ≤ (ch k).re ∧ (ch k).re ≤ 1
  unfold sn; /-> ⊢ 0 ≤ (1 - (ch k).re) / 2 ∧ (1 - (ch k).re) / 2 ≤ 1 -/ constructor <;> linarith [this.1, this.2]
lemma sn_ge (k : ZMod L) : 4 * (k.valMinAbs.natAbs / L : ℝ) ^ 2 ≤ sn k := by
  have hL := L_pos (L := L)
  --> hL : 0 < ↑L
  have h1 : (ch k).re = cos (2 * π * (k.valMinAbs / L)) := by
    conv_lhs => rw [ch, ← ZMod.coe_valMinAbs k, ZMod.stdAddChar_coe]
    --> ⊢ (Complex.exp (2 * ↑π * Complex.I * ↑k.valMinAbs / ↑L)).re = cos (2 * π * (↑k.valMinAbs / ↑L))
    rw [← Complex.exp_ofReal_mul_I_re]; congr 2; push_cast; /-> ⊢ 2 * ↑π * Complex.I * ↑k.valMinAbs / ↑L = 2 * ↑π * (↑k.valMinAbs / ↑L) * Complex.I -/ ring
  have h2 : (2 * k.valMinAbs.natAbs : ℝ) ≤ L := by have := k.natAbs_valMinAbs_le; norm_cast; /-> this : k.valMinAbs.natAbs ≤ L / 2  ⊢ 2 * k.valMinAbs.natAbs ≤ L -/ omega
  simp only [Nat.cast_natAbs, Int.cast_abs] at h2 ⊢
  --> h2 : 2 * |↑k.valMinAbs| ≤ ↑L  ⊢ 4 * (|↑k.valMinAbs| / ↑L) ^ 2 ≤ sn k
  have := cos_le_one_sub_mul_cos_sq (x := 2 * π * (k.valMinAbs / L)) (by
    --> ⊢ |2 * π * (↑k.valMinAbs / ↑L)| ≤ π
    rw [abs_mul, abs_div, abs_of_pos hL, abs_of_pos (by positivity), ← mul_div_assoc, div_le_iff₀ hL]; /-> ⊢ 2 * π * |↑k.valMinAbs| ≤ π * ↑L -/ nlinarith [pi_pos])
  --> this : cos (2 * π * (↑k.valMinAbs / ↑L)) ≤ 1 - 2 / π ^ 2 * (2 * π * (↑k.valMinAbs / ↑L)) ^ 2
  rw [show 2 / π ^ 2 * (2 * π * (k.valMinAbs / L)) ^ 2 = 8 * (k.valMinAbs / L : ℝ) ^ 2 by field_simp; ring] at this
  --> this : cos (2 * π * (↑k.valMinAbs / ↑L)) ≤ 1 - 8 * (↑k.valMinAbs / ↑L) ^ 2
  rw [sn, h1, div_pow, sq_abs, ← div_pow]; /-> ⊢ 4 * (↑k.valMinAbs / ↑L) ^ 2 ≤ (1 - cos (2 * π * (↑k.valMinAbs / ↑L))) / 2 -/ linarith

def binom (n : ℕ) (x : ℤ) : ℝ := (2 * n).choose (n + x.natAbs) / 4 ^ n
lemma binom_succ (n : ℕ) (x : ℤ) : binom (n + 1) x = (2 * binom n x + binom n (x + 1) + binom n (x - 1)) / 4 := by
  have : (2 * (n + 1)).choose (n + 1 + x.natAbs) =
      2 * (2 * n).choose (n + x.natAbs) + (2 * n).choose (n + (x + 1).natAbs) + (2 * n).choose (n + (x - 1).natAbs) := by
    have k (m : ℕ) : (2 * (n + 1)).choose (m + 2) = 2 * (2 * n).choose (m + 1) + (2 * n).choose (m + 2) + (2 * n).choose m := by
      rw [show 2 * (n + 1) = 2 * n + 1 + 1 by ring]; simp only [Nat.choose_succ_succ']; /-> ⊢ (2 * n).choose m + (2 * n).choose (m + 1) + ((2 * n).choose (m + 1) + (2 * n).choose (m + 1 + 1)) = … -/ ring
    rcases lt_trichotomy x 0 with h | rfl | h
    --> h : x < 0
    · rw [show n + 1 + x.natAbs = n + (x + 1).natAbs + 2 by omega, k, add_right_comm]; congr 1; congr 3; omega; congr 1; /-> ⊢ n + (x + 1).natAbs + 2 = n + (x - 1).natAbs -/ omega
    --> ⊢ (2 * (n + 1)).choose (n + 1 + Int.natAbs 0) = 2 * (2 * n).choose (n + Int.natAbs 0) + (2 * n).choose (n + (0 + 1).natAbs) + (2 * n).choose (n + (0 - 1).natAbs)
    · rcases n with _ | n
      --> k : ∀ (m : ℕ), (2 * (0 + 1)).choose (m + 2) = 2 * (2 * 0).choose (m + 1) + (2 * 0).choose (m + 2) + (2 * 0).choose m
      --> ⊢ (2 * (0 + 1)).choose (0 + 1 + Int.natAbs 0) = 2 * (2 * 0).choose (0 + Int.natAbs 0) + (2 * 0).choose (0 + (0 + 1).natAbs) + (2 * 0).choose (0 + (0 - 1).natAbs)
      · rfl
      --> k : ∀ (m : ℕ), (2 * (n + 1 + 1)).choose (m + 2) = 2 * (2 * (n + 1)).choose (m + 1) + (2 * (n + 1)).choose (m + 2) + (2 * (n + 1)).choose m
      --> ⊢ (2 * (n + 1 + 1)).choose (n + 1 + 1 + Int.natAbs 0) = 2 * … + (2 * (n + 1)).choose (n + 1 + (0 + 1).natAbs) + (2 * (n + 1)).choose (n + 1 + (0 - 1).natAbs)
      · rw [show n + 1 + 1 + Int.natAbs 0 = n + 2 from rfl, k]; congr 1; /-> ⊢ (2 * (n + 1)).choose n = (2 * (n + 1)).choose (n + 1 + (0 - 1).natAbs) -/ exact Nat.choose_symm_of_eq_add (by simp; /-> ⊢ 2 * (n + 1) = n + (n + 1 + 1) -/ ring)
    --> h : 0 < x
    · rw [show n + 1 + x.natAbs = n + (x - 1).natAbs + 2 by omega, k]; congr 2; congr 2; omega; congr 1; /-> ⊢ n + (x - 1).natAbs + 2 = n + (x + 1).natAbs -/ omega
  simp only [binom, this]; push_cast; field_simp; /-> ⊢ (2 * ↑((2 * n).choose (n + x.natAbs)) + ↑((2 * n).choose (n + (x + 1).natAbs)) + ↑((2 * n).choose (n + (x - 1).natAbs))) * 4 ^ n * 4 = (2 * ↑((2 * n).choose (n + x.natAbs)) + ↑((2 * n).choose (n + (x + 1).natAbs)) + ↑((2 * n).choose (n + (x - 1).natAbs))) * 4 ^ (n + 1) -/ ring
/-- `b` gives the first Fourier coefficients of `φ`. -/
def Coef (φ : ZMod L → ℝ) (b : ℤ → ℝ) : Prop := ∀ x : ℤ, |x| ≤ 14 → ∑ k, φ k * ch (k * (x : ZMod L)) = L * b x
lemma coef_pow (n : ℕ) (h : n + 14 < L) : Coef (fun k : ZMod L => (1 - sn k) ^ n) (binom n) := by
  suffices ∀ x : ℤ, n + x.natAbs < L → ∑ k : ZMod L, (1 - sn k : ℂ) ^ n * ch (k * (x : ZMod L)) = L * binom n x from
    fun x hx => by push_cast; /-> this : ∀ (x : ℤ), n + x.natAbs < L → ∑ k, (1 - ↑(sn k)) ^ n * ch (k * ↑x) = ↑L * ↑(binom n x);  x : ℤ;  hx : |x| ≤ 14  ⊢ ∑ x_1, (1 - ↑(sn x_1)) ^ n * ch (x_1 * ↑x) = ↑L * ↑(binom n x) -/ exact this x (by rw [abs_le] at hx; /-> hx : -14 ≤ x ∧ x ≤ 14  ⊢ n + x.natAbs < L -/ omega)
  clear h
  induction n with
  | zero =>
    --> ⊢ ∀ (x : ℤ), 0 + x.natAbs < L → ∑ k, (1 - ↑(sn k)) ^ 0 * ch (k * ↑x) = ↑L * ↑(binom 0 x)
    intro x hx
    --> x : ℤ;  hx : 0 + x.natAbs < L
    simp only [pow_zero, one_mul, ch_sum]
    --> ⊢ (if ↑x = 0 then ↑L else 0) = ↑L * ↑(binom 0 x)
    by_cases h : x = 0
    --> h : x = 0
    · simp [h, binom]
    --> h : ¬x = 0
    · rw [if_neg fun e => h (Int.eq_zero_of_dvd_of_natAbs_lt_natAbs ((ZMod.intCast_zmod_eq_zero_iff_dvd _ _).1 e) (by omega)),
        binom, Nat.choose_eq_zero_of_lt (by omega)]; /-> ⊢ 0 = ↑L * ↑(↑0 / 4 ^ 0) -/ simp
  | succ n ih =>
    --> ih : ∀ (x : ℤ), n + x.natAbs < L → ∑ k, (1 - ↑(sn k)) ^ n * ch (k * ↑x) = ↑L * ↑(binom n x)
    --> ⊢ ∀ (x : ℤ), n + 1 + x.natAbs < L → ∑ k, (1 - ↑(sn k)) ^ (n + 1) * ch (k * ↑x) = ↑L * ↑(binom (n + 1) x)
    intro x hx
    --> x : ℤ;  hx : n + 1 + x.natAbs < L
    have (k : ZMod L) : (1 - sn k : ℂ) ^ (n + 1) * ch (k * (x : ZMod L)) = (2 * ((1 - sn k : ℂ) ^ n * ch (k * (x : ZMod L))) +
        (1 - sn k : ℂ) ^ n * ch (k * ((x + 1 : ℤ) : ZMod L)) + (1 - sn k : ℂ) ^ n * ch (k * ((x - 1 : ℤ) : ZMod L))) / 4 := by
      rw [pow_succ]; generalize (1 - sn k : ℂ) ^ n = w
      --> w : ℂ
      --> ⊢ w * (1 - ↑(sn k)) * ch (k * ↑x) = (2 * (w * ch (k * ↑x)) + w * ch (k * ↑(x + 1)) + w * ch (k * ↑(x - 1))) / 4
      push_cast; rw [sn_eq, mul_add, mul_sub k, sub_eq_add_neg (k * _), ch_add, ch_add, mul_one]; /-> ⊢ w * (1 - (2 - ch k - ch (-k)) / 4) * ch (k * ↑x) = (2 * (w * ch (k * ↑x)) + w * (ch (k * ↑x) * ch k) + w * (ch (k * ↑x) * ch (-k))) / 4 -/ ring
    simp only [this, ← sum_div, sum_add_distrib, ← mul_sum]
    --> ⊢ (2 * ∑ i, (1 - ↑(sn i)) ^ n * ch (i * ↑x) + ∑ x_1, (1 - ↑(sn x_1)) ^ n * ch (x_1 * ↑(x + 1)) + ∑ x_1, (1 - ↑(sn x_1)) ^ n * ch (x_1 * ↑(x - 1))) / 4 = ↑L * ↑(binom (n + 1) x)
    rw [ih _ (by omega), ih _ (by omega), ih _ (by omega), binom_succ]; push_cast; /-> ⊢ (2 * (↑L * ↑(binom n x)) + ↑L * ↑(binom n (x + 1)) + ↑L * ↑(binom n (x - 1))) / 4 = ↑L * ((2 * ↑(binom n x) + ↑(binom n (x + 1)) + ↑(binom n (x - 1))) / 4) -/ ring
lemma Coef.comb (m : ℕ) (h : m + 14 < L) (s : Finset ℕ) (hs : ∀ j ∈ s, j ≤ m) (w : ℕ → ℝ) (r : ℝ) :
    Coef (fun k : ZMod L => ∑ j ∈ s, w j * (1 - sn k) ^ j + r * (1 - sn k) ^ 0) fun x => ∑ j ∈ s, w j * binom j x + r * binom 0 x := by
  intro x hx
  --> x : ℤ;  hx : |x| ≤ 14  ⊢ ∑ k, ↑(… k) * ch (k * ↑x) = ↑L * ↑((fun x => …) x)
  simp only [Complex.ofReal_add, Complex.ofReal_sum, Complex.ofReal_mul, add_mul, sum_add_distrib, sum_mul, mul_assoc]
  --> ⊢ ∑ x_1, ∑ x_2 ∈ s, ↑(w x_2) * (↑((1 - sn x_1) ^ x_2) * ch (x_1 * ↑x)) + ∑ x_1, ↑r * (↑((1 - sn x_1) ^ 0) * ch (x_1 * ↑x)) = ↑L * (∑ x_1 ∈ s, ↑(w x_1) * ↑(binom x_1 x) + ↑r * ↑(binom 0 x))
  rw [sum_comm]; simp only [← mul_sum]
  --> ⊢ ∑ x_1 ∈ s, ↑(w x_1) * ∑ i, ↑((1 - sn i) ^ x_1) * ch (i * ↑x) + ↑r * ∑ i, ↑((1 - sn i) ^ 0) * ch (i * ↑x) = …
  rw [coef_pow 0 (by omega) x hx, mul_add, mul_sum, mul_left_comm]; congr 1
  --> ⊢ ∑ x_1 ∈ s, ↑(w x_1) * ∑ i, ↑((1 - sn i) ^ x_1) * ch (i * ↑x) = ∑ i ∈ s, ↑L * (↑(w i) * ↑(binom i x))
  exact sum_congr rfl fun j hj => by rw [coef_pow j (by linarith [hs j hj]) x hx]; /-> j : ℕ;  hj : j ∈ s  ⊢ ↑(w j) * (↑L * ↑(binom j x)) = ↑L * (↑(w j) * ↑(binom j x)) -/ ring
def pois (τ : ℝ) (j : ℕ) : ℝ := exp (-τ) * (τ ^ j / j.factorial)
def heat (τ : ℝ) (m : ℕ) (x : ℤ) : ℝ :=
  if m < 6000 then ∑ j ∈ range m, pois τ j * binom j x + (1 - ∑ j ∈ range m, pois τ j) * binom 0 x else binom m x + 2 / m * binom 0 x
lemma heat_spec {τ : ℝ} (hτ : 0 ≤ τ) {m : ℕ} (hm : m < 6000 ∨ m ≤ τ) (h : m + 14 < L) :
    ∃ φ : ZMod L → ℝ, Coef φ (heat τ m) ∧ ∀ k, exp (-(τ * sn k)) ≤ φ k := by
  unfold heat
  --> ⊢ ∃ φ, (Coef φ fun x => if m < 6000 then ∑ j ∈ range m, pois τ j * binom j x + (1 - ∑ j ∈ range m, pois τ j) * binom 0 x else binom m x + 2 / ↑m * binom 0 x) ∧ …
  by_cases h1 : m < 6000 <;> simp only [h1, if_true, if_false]
  --> h1 : m < 6000  ⊢ ∃ φ, (Coef φ fun x => …) ∧ …
  · refine ⟨_, Coef.comb m h _ (fun j hj => (mem_range.1 hj).le) _ _, fun k => ?_⟩
    --> k : ZMod L
    --> ⊢ rexp (-(τ * sn k)) ≤ ∑ j ∈ range m, pois τ j * (1 - sn k) ^ j + (1 - ∑ j ∈ range m, pois τ j) * (1 - sn k) ^ 0
    obtain ⟨s0, s1⟩ := sn_mem k
    --> s0 : 0 ≤ sn k;  s1 : sn k ≤ 1
    have e (x : ℝ) : HasSum (fun j : ℕ => x ^ j / j.factorial) (exp x) := by
      rw [exp_eq_exp_ℝ]; /-> ⊢ HasSum (fun j => x ^ j / ↑j.factorial) (NormedSpace.exp x) -/ exact NormedSpace.expSeries_div_hasSum_exp x
    have := sum_le_hasSum (range m) (fun j _ => mul_nonneg (exp_pos _).le (sub_nonneg.2 (by gcongr <;> nlinarith)))
      (((e τ).sub (e (τ * (1 - sn k)))).mul_left (exp (-τ)))
    --> this : ∑ i ∈ range m, rexp (-τ) * (τ ^ i / ↑i.factorial - (τ * (1 - sn k)) ^ i / ↑i.factorial) ≤ rexp (-τ) * (rexp τ - rexp (τ * (1 - sn k)))
    have q (j : ℕ) : exp (-τ) * (τ ^ j / j.factorial - (τ * (1 - sn k)) ^ j / j.factorial) = pois τ j - pois τ j * (1 - sn k) ^ j := by
      rw [pois, mul_pow]; /-> ⊢ rexp (-τ) * (τ ^ j / ↑j.factorial - τ ^ j * (1 - sn k) ^ j / ↑j.factorial) = rexp (-τ) * (τ ^ j / ↑j.factorial) - rexp (-τ) * (τ ^ j / ↑j.factorial) * (1 - sn k) ^ j -/ ring
    simp only [q, sum_sub_distrib] at this
    --> this : ∑ x ∈ range m, pois τ x - ∑ x ∈ range m, pois τ x * (1 - sn k) ^ x ≤ …
    rw [mul_sub, ← exp_add, ← exp_add, neg_add_cancel, exp_zero, show -τ + τ * (1 - sn k) = -(τ * sn k) by ring] at this
    --> this : ∑ x ∈ range m, pois τ x - ∑ x ∈ range m, pois τ x * (1 - sn k) ^ x ≤ 1 - rexp (-(τ * sn k))
    linarith
  --> h1 : ¬m < 6000
  --> ⊢ ∃ φ, (Coef φ fun x => binom m x + 2 / ↑m * binom 0 x) ∧ ∀ (k : ZMod L), rexp (-(τ * sn k)) ≤ φ k
  · refine ⟨_, by simpa using Coef.comb m h {m} (by simp) (fun _ => 1) (2 / m), fun k => ?_⟩
    --> k : ZMod L  ⊢ rexp (-(τ * sn k)) ≤ (1 - sn k) ^ m + 2 / ↑m
    obtain ⟨s0, s1⟩ := sn_mem k
    --> s0 : 0 ≤ sn k;  s1 : sn k ≤ 1
    generalize sn k = s at *
    --> s : ℝ;  s0 : 0 ≤ s;  s1 : s ≤ 1  ⊢ rexp (-(τ * s)) ≤ (1 - s) ^ m + 2 / ↑m
    have m0 : (0 : ℝ) < m := by norm_cast; /-> ⊢ 0 < m -/ omega
    have a : exp (-(τ * s)) ≤ exp (-(m * s)) := by gcongr; /-> ⊢ ↑m ≤ τ -/ exact hm.resolve_left h1
    have b := one_add_mul_le_pow (a := -s ^ 2) (by nlinarith) m
    --> b : 1 + ↑m * -s ^ 2 ≤ (1 + -s ^ 2) ^ m
    have c : (1 + -s ^ 2) ^ m ≤ ((1 - s) * exp s) ^ m := pow_le_pow_left₀ (by nlinarith) (by nlinarith [add_one_le_exp s]) _
    have d := quadratic_le_exp_of_nonneg (mul_nonneg m0.le s0)
    --> d : 1 + ↑m * s + (↑m * s) ^ 2 / 2 ≤ rexp (↑m * s)
    have e : m * s ^ 2 ≤ 2 / m * exp (m * s) := by rw [div_mul_eq_mul_div, le_div_iff₀ m0]; /-> ⊢ ↑m * s ^ 2 * ↑m ≤ 2 * rexp (↑m * s) -/ nlinarith [mul_nonneg m0.le s0]
    rw [mul_pow, ← exp_nat_mul] at c
    --> c : (1 + -s ^ 2) ^ m ≤ (1 - s) ^ m * rexp (↑m * s)
    refine a.trans ?_
    --> ⊢ rexp (-(↑m * s)) ≤ (1 - s) ^ m + 2 / ↑m
    rw [exp_neg, inv_le_iff_one_le_mul₀ (exp_pos _)]; /-> ⊢ 1 ≤ ((1 - s) ^ m + 2 / ↑m) * rexp (↑m * s) -/ linarith

def disp (q : Site L) : ℝ := sn q.1 + sn q.2.1 + interlayer * sn q.2.2
def wave (q x : Site L) : ℂ := ch (q.1 * x.1) * (ch (q.2.1 * x.2.1) * ch (q.2.2 * x.2.2))
lemma wave_add (q x y : Site L) : wave q (x + y) = wave q x * wave q y := by simp [wave, mul_add, ch_add]; /-> ⊢ ch (q.1 * x.1) * ch (q.1 * y.1) * (ch (q.2.1 * x.2.1) * ch (q.2.1 * y.2.1) * (ch (q.2.2 * x.2.2) * ch (q.2.2 * y.2.2))) = ch (q.1 * x.1) * (ch (q.2.1 * x.2.1) * ch (q.2.2 * x.2.2)) * (ch (q.1 * y.1) * (ch (q.2.1 * y.2.1) * ch (q.2.2 * y.2.2))) -/ ring
lemma wave_sub (q x y : Site L) : wave q (x - y) = wave q x * star (wave q y) := by
  rw [sub_eq_add_neg, wave_add]; /-> ⊢ wave q x * wave q (-y) = wave q x * star (wave q y) -/ simp [wave, ch_neg]
lemma disp_ge (q : Site L) : min 1 interlayer * sn q.1 ≤ disp q ∧ min 1 interlayer * sn q.2.1 ≤ disp q ∧ min 1 interlayer * sn q.2.2 ≤ disp q := by
  have a := (sn_mem q.1).1; have b := (sn_mem q.2.1).1; have c := (sn_mem q.2.2).1
  --> a : 0 ≤ sn q.1;  b : 0 ≤ sn q.2.1;  c : 0 ≤ sn q.2.2
  have := mul_nonneg interlayer_pos.le c; have := min_le_left 1 interlayer; have := min_le_right 1 interlayer
  --> this✝¹ : 0 ≤ interlayer * sn q.2.2;  this✝ : min 1 interlayer ≤ 1
  --> this : min 1 interlayer ≤ interlayer
  unfold disp; /-> ⊢ min 1 interlayer * sn q.1 ≤ sn q.1 + sn q.2.1 + interlayer * sn q.2.2 ∧ min 1 interlayer * sn q.2.1 ≤ sn q.1 + sn q.2.1 + interlayer * sn q.2.2 ∧ min 1 interlayer * sn q.2.2 ≤ sn q.1 + sn q.2.1 + interlayer * sn q.2.2 -/ refine ⟨?_, ?_, ?_⟩ <;> nlinarith
lemma jmin_pos : 0 < min 1 interlayer := lt_min one_pos interlayer_pos
lemma disp_nonneg (q : Site L) : 0 ≤ disp q := (mul_nonneg jmin_pos.le (sn_mem _).1).trans (disp_ge q).1
lemma disp_zero (q : Site L) : disp q = 0 ↔ q = 0 := by
  refine ⟨fun h => ?_, fun h => by simp [h, disp, sn, ch]⟩
  --> h : disp q = 0  ⊢ q = 0
  have k (k : ZMod L) (hk : min 1 interlayer * sn k ≤ disp q) : k = 0 := by
    by_contra e
    --> e : ¬k = 0  ⊢ False
    have : 0 < k.valMinAbs.natAbs := by simpa
    have hL := L_pos (L := L)
    --> hL : 0 < ↑L
    linarith [mul_pos jmin_pos ((sn_ge k).trans_lt' (c := 0) (by positivity))]
  exact Prod.ext (k _ (disp_ge q).1) (Prod.ext (k _ (disp_ge q).2.1) (k _ (disp_ge q).2.2))
def green (x : Site L) : ℝ := ∑ q, (wave q x).re / disp q / (4 * L ^ 3)
lemma lap_green (x y : Site L) : lap (fun z => green (z - y)) x = (if x = y then 1 else 0) - 1 / L ^ 3 := by
  have hL := L_pos (L := L)
  --> hL : 0 < ↑L
  have h1 (q : Site L) : ∑ d, Jd d * ((wave q (x - y)).re - (wave q (x + stp d - y)).re) = 4 * disp q * (wave q (x - y)).re := by
    simp only [add_sub_right_comm, wave_add]; generalize wave q (x - y) = w
    --> w : ℂ  ⊢ ∑ x, Jd x * (w.re - (w * wave q (stp x)).re) = 4 * disp q * w.re
    simp [Fin.sum_univ_six, Jd, stp, wave, ch_neg, show ch (0 : ZMod L) = 1 by simp [ch], disp, sn]; ring
  have h2 : ∑ q, wave q (x - y) = if x = y then (L ^ 3 : ℝ) else 0 := by
    simp only [Fintype.sum_prod_type, wave, ← mul_sum, ← sum_mul, ch_sum, Prod.ext_iff, Prod.fst_sub, Prod.snd_sub, sub_eq_zero, ite_and]
    --> ⊢ (if x.1 = y.1 then ↑L else 0) * ((if x.2.1 = y.2.1 then ↑L else 0) * if x.2.2 = y.2.2 then ↑L else 0) = ↑(if x.1 = y.1 then if x.2.1 = y.2.1 then if x.2.2 = y.2.2 then ↑L ^ 3 else 0 else 0 else 0)
    split_ifs <;> simp; /-> h✝² : x.1 = y.1;  h✝¹ : x.2.1 = y.2.1;  h✝ : x.2.2 = y.2.2  ⊢ ↑L * (↑L * ↑L) = ↑L ^ 3 -/ ring
  have h3 : lap (fun z => green (z - y)) x = (∑ q, ((wave q (x - y)).re - if q = 0 then 1 else 0)) / L ^ 3 := by
    erw [lap, cpl_sum x fun z => green (x - y) - green (z - y)]
    --> ⊢ ∑ d, Jd d • (green (x - y) - green (x + stp d - y)) = …
    simp only [green, ← sum_sub_distrib, smul_eq_mul, mul_sum, ← sub_div, ← mul_div_assoc]
    --> ⊢ ∑ x_1, ∑ x_2, Jd x_1 * ((wave x_2 (x - y)).re - (wave x_2 (x + stp x_1 - y)).re) / disp x_2 / (4 * ↑L ^ 3) = …
    rw [sum_comm, sum_div]; refine sum_congr rfl fun q _ => ?_
    --> q : Site L;  x✝ : q ∈ univ
    --> ⊢ ∑ x_1, Jd x_1 * ((wave q (x - y)).re - (wave q (x + stp x_1 - y)).re) / disp q / (4 * ↑L ^ 3) = … / ↑L ^ 3
    rw [← sum_div, ← sum_div, h1]
    --> ⊢ 4 * disp q * (wave q (x - y)).re / disp q / (4 * ↑L ^ 3) = …
    split_ifs with h
    --> h : q = 0
    --> ⊢ 4 * disp q * (wave q (x - y)).re / disp q / (4 * ↑L ^ 3) = ((wave q (x - y)).re - 1) / ↑L ^ 3
    · rw [(disp_zero q).2 h]; /-> ⊢ 4 * 0 * (wave q (x - y)).re / 0 / (4 * ↑L ^ 3) = ((wave q (x - y)).re - 1) / ↑L ^ 3 -/ simp [h, wave, ch]
    --> h : ¬q = 0
    --> ⊢ 4 * disp q * (wave q (x - y)).re / disp q / (4 * ↑L ^ 3) = ((wave q (x - y)).re - 0) / ↑L ^ 3
    · have := mt (disp_zero q).1 h; field_simp; /-> this : ¬disp q = 0  ⊢ (wave q (x - y)).re = (wave q (x - y)).re - 0 -/ ring
  rw [h3, sum_sub_distrib, ← Complex.re_sum, h2, Complex.ofReal_re, sub_div]
  --> ⊢ (if x = y then ↑L ^ 3 else 0) / ↑L ^ 3 - (∑ x, if x = 0 then 1 else 0) / ↑L ^ 3 = …
  split_ifs <;> simp [hL.ne']

def tailC (T : ℝ) : ℝ := 108 / (4 * min 1 interlayer * √(T * (4 * min 1 interlayer)))
lemma tail_le {T : ℝ} (hT : 0 < T) : ∑ q : Site L, exp (-(T * disp q)) / disp q ≤ L ^ 3 * tailC T := by
  have hL := L_pos (L := L)
  --> hL : 0 < ↑L
  have hc : 0 < 4 * min 1 interlayer := mul_pos four_pos jmin_pos
  have hk (k : ZMod L) : 4 * min 1 interlayer * (k.valMinAbs.natAbs / L : ℝ) ^ 2 ≤ min 1 interlayer * sn k := by nlinarith [sn_ge k]
  unfold tailC; generalize 4 * min 1 interlayer = c at *
  --> c : ℝ;  hc : 0 < c;  hk : ∀ (k : ZMod L), c * (↑k.valMinAbs.natAbs / ↑L) ^ 2 ≤ min 1 interlayer * sn k
  --> ⊢ ∑ q, rexp (-(T * disp q)) / disp q ≤ ↑L ^ 3 * (108 / (c * √(T * c)))
  let r (k : ZMod L) := k.valMinAbs.natAbs
  let F (n : ℕ) := exp (-(T * (c * (n / L : ℝ) ^ 2))) / (c * (n / L : ℝ) ^ 2)
  have F0 (n) : 0 ≤ F n := by positivity
  let G (a b d : ZMod L) := F (r a) * ((if r b ≤ r a then 1 else 0) * if r d ≤ r a then 1 else 0)
  have G0 (a b d) : 0 ≤ G a b d := mul_nonneg (F0 _) (by positivity)
  have h1 (q : Site L) : exp (-(T * disp q)) / disp q ≤ G q.1 q.2.1 q.2.2 + G q.2.1 q.1 q.2.2 + G q.2.2 q.1 q.2.1 := by
    have a := G0 q.1 q.2.1 q.2.2; have b := G0 q.2.1 q.1 q.2.2; have d := G0 q.2.2 q.1 q.2.1
    --> a : 0 ≤ G q.1 q.2.1 q.2.2;  b : 0 ≤ G q.2.1 q.1 q.2.2;  d : 0 ≤ G q.2.2 q.1 q.2.1
    by_cases h0 : q = 0
    --> h0 : q = 0
    · rw [(disp_zero q).2 h0, div_zero]; /-> ⊢ 0 ≤ G q.1 q.2.1 q.2.2 + G q.2.1 q.1 q.2.2 + G q.2.2 q.1 q.2.1 -/ linarith
    --> h0 : ¬q = 0
    have k (a b d) (h : min 1 interlayer * sn a ≤ disp q) (w : 0 < r a ∧ r b ≤ r a ∧ r d ≤ r a) : exp (-(T * disp q)) / disp q ≤ G a b d := by
      have := (hk a).trans h; have := w.1
      --> this✝ : c * (↑a.valMinAbs.natAbs / ↑L) ^ 2 ≤ disp q;  this : 0 < r a
      simp only [G, w, if_true, mul_one, F]; /-> ⊢ rexp (-(T * disp q)) / disp q ≤ rexp (-(T * (c * (↑(r a) / ↑L) ^ 2))) / (c * (↑(r a) / ↑L) ^ 2) -/ gcongr
    have : ¬(r q.1 = 0 ∧ r q.2.1 = 0 ∧ r q.2.2 = 0) := by simpa [r, Prod.ext_iff] using h0
    obtain w | w | w : (0 < r q.1 ∧ r q.2.1 ≤ r q.1 ∧ r q.2.2 ≤ r q.1) ∨ (0 < r q.2.1 ∧ r q.1 ≤ r q.2.1 ∧ r q.2.2 ≤ r q.2.1) ∨
      (0 < r q.2.2 ∧ r q.1 ≤ r q.2.2 ∧ r q.2.1 ≤ r q.2.2) := by omega
    · linarith [k _ _ _ (disp_ge q).1 w]
    · linarith [k _ _ _ (disp_ge q).2.1 w]
    · linarith [k _ _ _ (disp_ge q).2.2 w]
  have h2 : ∑ q : Site L, (G q.1 q.2.1 q.2.2 + G q.2.1 q.1 q.2.2 + G q.2.2 q.1 q.2.1) = 3 * ∑ a, ∑ b, ∑ d, G a b d := by
    simp only [sum_add_distrib, Fintype.sum_prod_type]
    --> ⊢ ∑ x, ∑ x_1, ∑ x_2, G x x_1 x_2 + ∑ x, ∑ x_1, ∑ x_2, G x_1 x x_2 + ∑ x, ∑ x_1, ∑ x_2, G x_2 x x_1 = 3 * ∑ x, ∑ x_1, ∑ x_2, G x x_1 x_2
    rw [sum_comm (f := fun a b => ∑ d, G b a d), sum_comm_cycle (f := fun a b d => G d a b)]; /-> ⊢ ∑ x, ∑ x_1, ∑ x_2, G x x_1 x_2 + ∑ y, ∑ x, ∑ d, G y x d + ∑ z, ∑ x, ∑ y, G z x y = 3 * ∑ x, ∑ x_1, ∑ x_2, G x x_1 x_2 -/ ring
  have cnt (n : ℕ) : ∑ b, (if r b ≤ n then 1 else 0 : ℝ) ≤ 2 * n + 1 := by
    rw [sum_boole]; norm_cast
    --> ⊢ #{x | r x ≤ n} ≤ 2 * n + 1
    refine (card_le_card_of_injOn ZMod.valMinAbs (t := Icc (-n : ℤ) n) (fun b hb => ?_) ZMod.injective_valMinAbs.injOn).trans (by simp; /-> ⊢ ↑n + 1 + ↑n ≤ 2 * ↑n + 1 -/ omega)
    --> b : ZMod L;  hb : b ∈ ↑{x | r x ≤ n}  ⊢ b.valMinAbs ∈ ↑(Icc (-↑n) ↑n)
    simp [r] at hb ⊢; /-> hb : b.valMinAbs.natAbs ≤ n  ⊢ -↑n ≤ b.valMinAbs ∧ b.valMinAbs ≤ ↑n -/ omega
  set a := √(T * c) / L with ha
  have a0 : 0 < a := by positivity
  let U (n : ℕ) := F n * ((2 * n + 1) * (2 * n + 1))
  have h3 (k) : ∑ b, ∑ d, G k b d ≤ U (r k) := by
    simp only [G, ← mul_sum, ← sum_mul]
    --> ⊢ F (r k) * ((∑ i, if r i ≤ r k then 1 else 0) * ∑ i, if r i ≤ r k then 1 else 0) ≤ U (r k)
    exact mul_le_mul_of_nonneg_left (mul_self_le_mul_self (by positivity) (cnt _)) (F0 _)
  have h4 : ∑ k, U (r k) ≤ 2 * ∑ n ∈ range (L + 1), U n := by
    rw [← sum_fiberwise_of_maps_to' (t := range (L + 1)) (g := r) (fun k _ => by have := k.natAbs_valMinAbs_le; simp [r]; omega), mul_sum]
    --> ⊢ ∑ j ∈ range (L + 1), ∑ i with r i = j, U j ≤ ∑ i ∈ range (L + 1), 2 * U i
    refine sum_le_sum fun n _ => ?_
    --> n : ℕ;  x✝ : n ∈ range (L + 1)  ⊢ ∑ i with r i = n, U n ≤ 2 * U n
    rw [sum_const, nsmul_eq_mul]; refine mul_le_mul_of_nonneg_right ?_ (mul_nonneg (F0 _) (by positivity))
    --> ⊢ ↑(#{i | r i = n}) ≤ 2
    norm_cast
    --> ⊢ #{i | r i = n} ≤ 2
    refine (card_le_card_of_injOn ZMod.valMinAbs (t := {(-n : ℤ), (n : ℤ)}) (fun b hb => ?_) ZMod.injective_valMinAbs.injOn).trans card_le_two
    --> b : ZMod L;  hb : b ∈ ↑{i | r i = n}  ⊢ b.valMinAbs ∈ ↑{-↑n, ↑n}
    simp [r] at hb ⊢; /-> hb : b.valMinAbs.natAbs = n  ⊢ b.valMinAbs = -↑n ∨ b.valMinAbs = ↑n -/ omega
  have h5 (n : ℕ) : U (n + 1) ≤ 18 * L ^ 2 / c / a * (1 / (1 + a * n) - 1 / (1 + a * (n + 1 : ℕ))) := by
    have n0 : (0 : ℝ) ≤ n := by positivity
    have e1 : T * (c * ((n + 1) / L : ℝ) ^ 2) = (a * (n + 1)) ^ 2 := by rw [ha, mul_pow, div_pow (√_), sq_sqrt (by positivity)]; /-> ⊢ T * (c * ((↑n + 1) / ↑L) ^ 2) = T * c / ↑L ^ 2 * (↑n + 1) ^ 2 -/ ring
    have e2 : exp (-(a * (n + 1)) ^ 2) ≤ ((1 + a * n) * (1 + a * (n + 1)) / 2)⁻¹ := by
      rw [exp_neg]; refine inv_anti₀ (by positivity) ?_
      --> ⊢ (1 + a * ↑n) * (1 + a * (↑n + 1)) / 2 ≤ rexp ((a * (↑n + 1)) ^ 2)
      nlinarith [add_one_le_exp ((a * (n + 1)) ^ 2), sq_nonneg (1 - a * (n + 1)), show 0 ≤ a * (1 + a * (n + 1)) by positivity]
    simp only [U, F]; push_cast; rw [e1]
    --> ⊢ rexp (-(a * (↑n + 1)) ^ 2) / (c * ((↑n + 1) / ↑L) ^ 2) * ((2 * (↑n + 1) + 1) * (2 * (↑n + 1) + 1)) ≤ 18 * ↑L ^ 2 / c / a * (1 / (1 + a * ↑n) - 1 / (1 + a * (↑n + 1)))
    rw [← sq]; grw [e2, show (2 * (n + 1) + 1 : ℝ) ≤ 3 * (n + 1) by linarith]
    --> ⊢ ((1 + a * ↑n) * (1 + a * (↑n + 1)) / 2)⁻¹ / (c * ((↑n + 1) / ↑L) ^ 2) * (3 * (↑n + 1)) ^ 2 ≤ …
    apply le_of_eq; field_simp; /-> ⊢ a * 2 * 3 ^ 2 = 18 * (1 + a * (↑n + 1) - (1 + a * ↑n)) -/ ring
  grw [sum_le_sum fun q _ => h1 q, h2, sum_le_sum fun k _ => h3 k, h4, sum_range_succ', sum_le_sum fun k _ => h5 k]
  --> ⊢ 3 * (2 * (∑ i ∈ range L, 18 * ↑L ^ 2 / c / a * (1 / (1 + a * ↑i) - 1 / (1 + a * ↑(i + 1))) + U 0)) ≤ ↑L ^ 3 * (108 / (c * √(T * c)))
  rw [← mul_sum, sum_range_sub' fun n : ℕ => 1 / (1 + a * n)]
  --> ⊢ 3 * (2 * (18 * ↑L ^ 2 / c / a * (1 / (1 + a * ↑0) - 1 / (1 + a * ↑L)) + U 0)) ≤ ↑L ^ 3 * (108 / (c * √(T * c)))
  grw [sub_le_self _ (by positivity)]
  --> ⊢ 3 * (2 * (18 * ↑L ^ 2 / c / a * (1 / (1 + a * ↑0)) + U 0)) ≤ ↑L ^ 3 * (108 / (c * √(T * c)))
  apply le_of_eq; simp [U, F, ha]; field_simp; /-> ⊢ 3 * 2 * 18 = 108 -/ ring

lemma inv_le_sum (t : ℕ → ℝ) (h0 : t 0 = 0) {E : ℝ} (hE : 0 ≤ E) (K : ℕ) (ht : ∀ k < K, t k ≤ t (k + 1)) :
    1 / E ≤ ∑ k ∈ range K, (t (k + 1) - t k) * exp (-(t k * E)) + exp (-(t K * E)) / E := by
  induction K with
  --> ht : ∀ k < 0, t k ≤ t (k + 1)
  --> ⊢ 1 / E ≤ ∑ k ∈ range 0, (t (k + 1) - t k) * rexp (-(t k * E)) + rexp (-(t 0 * E)) / E
  | zero => simp [h0]
  | succ K ih =>
    --> ih : (∀ k < K, t k ≤ t (k + 1)) → 1 / E ≤ ∑ k ∈ range K, (t (k + 1) - t k) * rexp (-(t k * E)) + rexp (-(t K * E)) / E
    --> ht : ∀ k < K + 1, t k ≤ t (k + 1)
    --> ⊢ 1 / E ≤ ∑ k ∈ range (K + 1), (t (k + 1) - t k) * rexp (-(t k * E)) + rexp (-(t (K + 1) * E)) / E
    grw [ih fun k hk => ht k (by omega), sum_range_succ, add_assoc, add_le_add_iff_left]
    --> ⊢ rexp (-(t K * E)) / E ≤ (t (K + 1) - t K) * rexp (-(t K * E)) + rexp (-(t (K + 1) * E)) / E
    rcases hE.eq_or_lt with rfl | hE
    --> hE : 0 ≤ 0
    --> ih : (∀ k < K, t k ≤ t (k + 1)) → 1 / 0 ≤ ∑ k ∈ range K, (t (k + 1) - t k) * rexp (-(t k * 0)) + rexp (-(t K * 0)) / 0
    --> ⊢ rexp (-(t K * 0)) / 0 ≤ (t (K + 1) - t K) * rexp (-(t K * 0)) + rexp (-(t (K + 1) * 0)) / 0
    · simpa using ht K (by omega)
    --> hE : 0 < E
    rw [show -(t (K + 1) * E) = -(t K * E) + (t K - t (K + 1)) * E by ring, exp_add, div_le_iff₀ hE, add_mul, div_mul_cancel₀ _ hE.ne']
    --> ⊢ rexp (-(t K * E)) ≤ … * E + rexp (-(t K * E)) * rexp ((t K - t (K + 1)) * E)
    nlinarith [add_one_le_exp ((t K - t (K + 1)) * E), exp_pos (-(t K * E))]

/-- On every large torus, the kernel `G` dominates the inverse of the Laplacian, for sources near the origin. -/
def GreenAt (G : Z3 → ℝ) (L : ℕ) [NeZero L] : Prop := ∀ (ι : Type) [Fintype ι] (x : ι → Z3) (f : ι → ℝ), (∀ p, Within 7 (x p)) →
  ∃ h : Site L → ℝ, (∀ z, lap h z = ∑ p, f p * ((if z = toSite L (x p) then 1 else 0) - 1 / L ^ 3)) ∧
    ∑ z, lap h z * h z ≤ ∑ p, ∑ q, f p * f q * G (x p - x q)
def GreenBound (G : Z3 → ℝ) : Prop := ∃ L0, ∀ (L : ℕ) [NeZero L], L0 ≤ L → GreenAt G L

theorem green_bound (t : ℕ → ℝ) (m mz : ℕ → ℕ) (K : ℕ) (h0 : t 0 = 0) (hT : 0 < t K)
    (ht : ∀ k < K, 0 ≤ t k ∧ t k ≤ t (k + 1) ∧ (m k < 6000 ∨ m k ≤ t k) ∧ (mz k < 6000 ∨ mz k ≤ t k * interlayer)) :
    GreenBound fun x => (∑ k ∈ range K, (t (k + 1) - t k) * (heat (t k) (m k) x.1 * heat (t k) (m k) x.2.1 * heat (t k * interlayer) (mz k) x.2.2) +
      tailC (t K) * (3375 * if x = 0 then 1 else 0)) / 4 := by
  refine ⟨∑ k ∈ range K, (m k + mz k) + 15, fun L _ hL ι _ x f hx => ?_⟩
  --> L : ℕ;  x✝¹ : NeZero L;  hL : ∑ k ∈ range K, (m k + mz k) + 15 ≤ L;  ι : Type;  x✝ : Fintype ι
  --> x : ι → Z3;  f : ι → ℝ;  hx : ∀ (p : ι), Within 7 (x p)
  --> ⊢ ∃ h, (∀ (z : Site L), lap h z = ∑ p, f p * ((if z = toSite L (x p) then 1 else 0) - 1 / ↑L ^ 3)) ∧ ∑ z, lap h z * h z ≤ ∑ p, ∑ q, f p * f q * (fun x => …) (x p - x q)
  have L0 := L_pos (L := L)
  --> L0 : 0 < ↑L
  have hl (z) : lap (fun z => ∑ p, f p * green (z - toSite L (x p))) z = ∑ p, f p * ((if z = toSite L (x p) then 1 else 0) - 1 / L ^ 3) := by
    simp only [← lap_green, lap, ← sum_sub_distrib, mul_sum]; rw [sum_comm]; congr! 2; /-> x✝¹ : ι;  a✝¹ : x✝¹ ∈ univ;  a✝ : x✝ ∈ univ  ⊢ cpl z x✝ * (f x✝¹ * green (z - toSite L (x x✝¹)) - f x✝¹ * green (x✝ - toSite L (x x✝¹))) = f x✝¹ * (cpl z x✝ * (green (z - toSite L (x x✝¹)) - green (x✝ - toSite L (x x✝¹)))) -/ ring
  refine ⟨_, hl, ?_⟩
  --> ⊢ ∑ z, lap (fun z => ∑ p, f p * green (z - toSite L (x p))) z * ∑ p, f p * green (z - toSite L (x p)) ≤ …
  let W (k : Site L) := ∑ p, ∑ q, f p * f q * (wave k (toSite L (x p - x q))).re
  have hW (k) : W k = ‖∑ p, f p * wave k (toSite L (x p))‖ ^ 2 := by
    rw [Complex.sq_norm, Complex.normSq_apply]
    --> ⊢ W k = (∑ p, ↑(f p) * wave k (toSite L (x p))).re * (∑ p, ↑(f p) * wave k (toSite L (x p))).re + (∑ p, ↑(f p) * wave k (toSite L (x p))).im * (∑ p, ↑(f p) * wave k (toSite L (x p))).im
    simp only [W, Complex.re_sum, Complex.im_sum, sum_mul_sum, ← sum_add_distrib, toSite_sub, wave_sub]
    --> ⊢ ∑ x_1, ∑ x_2, f x_1 * f x_2 * (wave k (toSite L (x x_1)) * star (wave k (toSite L (x x_2)))).re = ∑ x_1, ∑ x_2, ((↑(f x_1) * wave k (toSite L (x x_1))).re * (↑(f x_2) * wave k (toSite L (x x_2))).re + (↑(f x_1) * wave k (toSite L (x x_1))).im * (↑(f x_2) * wave k (toSite L (x x_2))).im)
    congr! 2; simp; /-> x✝¹ : ι;  a✝¹ : x✝¹ ∈ univ;  x✝ : ι;  a✝ : x✝ ∈ univ  ⊢ f x✝¹ * f x✝ * ((wave k (toSite L (x x✝¹))).re * (wave k (toSite L (x x✝))).re + (wave k (toSite L (x x✝¹))).im * (wave k (toSite L (x x✝))).im) = f x✝¹ * (wave k (toSite L (x x✝¹))).re * (f x✝ * (wave k (toSite L (x x✝))).re) + f x✝¹ * (wave k (toSite L (x x✝¹))).im * (f x✝ * (wave k (toSite L (x x✝))).im) -/ ring
  have W1 (k) : W k ≤ 3375 * ∑ p, ∑ q, f p * f q * if x p - x q = 0 then 1 else 0 := by
    obtain ⟨S, c, hS⟩ : ∃ S : Finset Z3, #S = 3375 ∧ ∀ p, x p ∈ S :=
      ⟨Icc (-7) 7 ×ˢ Icc (-7) 7 ×ˢ Icc (-7) 7, by simp only [card_product]; rfl, fun p => by simpa only [Within, abs_le, mem_product, mem_Icc] using hx p⟩
    let g (z) := ∑ p, if x p = z then f p else 0
    have a : ∑ p, f p * wave k (toSite L (x p)) = ∑ z ∈ S, g z • wave k (toSite L z) := by
      simp only [g, sum_smul, ite_smul]; rw [sum_comm]; /-> ⊢ … = ∑ y, ∑ x_1 ∈ S, if x y = x_1 then f y • wave k (toSite L x_1) else 0 • wave k (toSite L x_1) -/ simp [hS]
    have b : ∑ z ∈ S, ‖g z • wave k (toSite L z)‖ ^ 2 = ∑ p, ∑ q, f p * f q * if x p - x q = 0 then 1 else 0 := by
      simp only [norm_smul, wave, norm_mul, ch_norm, mul_one, norm_eq_abs, sq_abs]
      --> ⊢ ∑ x ∈ S, g x ^ 2 = ∑ p, ∑ q, f p * f q * if x p - x q = 0 then 1 else 0
      simp only [sq, g, sum_mul_sum]; rw [sum_comm]; congr! 1; rw [sum_comm]; /-> x✝ : ι;  a✝ : x✝ ∈ univ  ⊢ (∑ y, ∑ x_1 ∈ S, (if x x✝ = x_1 then f x✝ else 0) * if x y = x_1 then f y else 0) = ∑ q, f x✝ * f q * if x x✝ - x q = 0 then 1 else 0 -/ simp [hS, sub_eq_zero]
    grw [hW, a, norm_sum_le, sq_sum_le_card_mul_sum_sq, b, c]; /-> ⊢ (↑3375 * …) ≤ 3375 * ∑ p, ∑ q, f p * f q * if x p - x q = 0 then 1 else 0 -/ simp
  have g0 (y : Site L) : ∑ z, green (z - y) = 0 := by
    rw [← Equiv.sum_comp (Equiv.addRight y)]; simp only [Equiv.coe_addRight, add_sub_cancel_right, green]
    --> ⊢ ∑ i, ∑ x, (wave x i).re / disp x / (4 * ↑L ^ 3) = 0
    rw [sum_comm]; refine sum_eq_zero fun q _ => ?_
    --> q : Site L;  x✝ : q ∈ univ  ⊢ ∑ x, (wave q x).re / disp q / (4 * ↑L ^ 3) = 0
    by_cases h : q = 0
    --> h : q = 0
    · simp [(disp_zero q).2 h]
    --> h : ¬q = 0
    rw [← sum_div, ← sum_div, ← Complex.re_sum]
    --> ⊢ (∑ i, wave q i).re / disp q / (4 * ↑L ^ 3) = 0
    simp only [Fintype.sum_prod_type, wave, ← mul_sum, ← sum_mul, mul_comm q.1, mul_comm q.2.1, mul_comm q.2.2, ch_sum]
    --> ⊢ ((if q.1 = 0 then ↑L else 0) * ((if q.2.1 = 0 then ↑L else 0) * if q.2.2 = 0 then ↑L else 0)).re / disp q / (4 * ↑L ^ 3) = 0
    split_ifs with a b c <;> first | exact absurd (Prod.ext a (Prod.ext b c)) h | simp
  have e1 : ∑ z, lap (fun z => ∑ p, f p * green (z - toSite L (x p))) z * ∑ p, f p * green (z - toSite L (x p)) =
      (∑ k, W k * (1 / disp k)) / (4 * L ^ 3) := by
    simp only [hl, sum_mul_sum]; simp only [W, sum_mul, sum_div]
    --> ⊢ ∑ x_1, ∑ i, ∑ j, f i * ((if x_1 = toSite L (x i) then 1 else 0) - 1 / ↑L ^ 3) * (f j * green (x_1 - toSite L (x j))) = ∑ x_1, ∑ x_2, ∑ i, f x_2 * f i * (wave x_1 (toSite L (x x_2 - x i))).re * (1 / disp x_1) / (4 * ↑L ^ 3)
    rw [← sum_comm_cycle, ← sum_comm_cycle (u := (univ : Finset (Site L)))]; congr! 2 with p _ q
    --> p : ι;  a✝¹ : p ∈ univ;  q : ι;  a✝ : q ∈ univ
    --> ⊢ ∑ z, f p * ((if z = toSite L (x p) then 1 else 0) - 1 / ↑L ^ 3) * (f q * green (z - toSite L (x q))) = ∑ z, f p * f q * (wave z (toSite L (x p - x q))).re * (1 / disp z) / (4 * ↑L ^ 3)
    simp only [mul_mul_mul_comm (f p) _ (f q), ← mul_sum, sub_mul, sum_sub_distrib, g0, ite_mul, zero_mul, sum_ite_eq']
    --> ⊢ f p * f q * ((if toSite L (x p) ∈ univ then 1 * green (toSite L (x p) - toSite L (x q)) else 0) - 1 / ↑L ^ 3 * 0) = …
    simp only [mem_univ, if_true, mul_zero, sub_zero, green, mul_sum, toSite_sub]; congr! 1; /-> x✝ : Site L;  a✝ : x✝ ∈ univ  ⊢ f p * f q * (1 * ((wave x✝ (toSite L (x p) - toSite L (x q))).re / disp x✝ / (4 * ↑L ^ 3))) = f p * f q * (wave x✝ (toSite L (x p) - toSite L (x q))).re * (1 / disp x✝) / (4 * ↑L ^ 3) -/ ring
  have e2 (j) (hj : j ∈ range K) : ∑ k, W k * exp (-(t j * disp k)) ≤ L ^ 3 * ∑ p, ∑ q, f p * f q *
      (heat (t j) (m j) (x p - x q).1 * heat (t j) (m j) (x p - x q).2.1 * heat (t j * interlayer) (mz j) (x p - x q).2.2) := by
    obtain ⟨a, -, b, c⟩ := ht j (mem_range.1 hj)
    --> a : 0 ≤ t j;  b : m j < 6000 ∨ ↑(m j) ≤ t j;  c : mz j < 6000 ∨ ↑(mz j) ≤ t j * interlayer
    have := single_le_sum (f := fun k => m k + mz k) (fun _ _ => Nat.zero_le _) hj
    --> this : m j + mz j ≤ ∑ x ∈ range K, (m x + mz x)
    obtain ⟨φ, c1, l1⟩ := heat_spec (L := L) a b (by omega)
    --> φ : ZMod L → ℝ;  c1 : Coef φ (heat (t j) (m j));  l1 : ∀ (k : ZMod L), rexp (-(t j * sn k)) ≤ φ k
    obtain ⟨χ, c2, l2⟩ := heat_spec (L := L) (mul_nonneg a interlayer_pos.le) c (by omega)
    --> χ : ZMod L → ℝ;  c2 : Coef χ (heat (t j * interlayer) (mz j))
    --> l2 : ∀ (k : ZMod L), rexp (-(t j * interlayer * sn k)) ≤ χ k
    have (k : Site L) : W k * exp (-(t j * disp k)) ≤ W k * (φ k.1 * φ k.2.1 * χ k.2.2) := by
      refine mul_le_mul_of_nonneg_left ?_ (by rw [hW]; /-> ⊢ 0 ≤ ‖∑ p, ↑(f p) * wave k (toSite L (x p))‖ ^ 2 -/ positivity)
      --> ⊢ rexp (-(t j * disp k)) ≤ φ k.1 * φ k.2.1 * χ k.2.2
      have p (k) := (exp_pos _).le.trans (l1 k)
      --> p : ∀ (k : ZMod L), 0 ≤ φ k
      refine le_trans (le_of_eq ?_) (mul_le_mul (mul_le_mul (l1 _) (l1 _) (exp_pos _).le (p _)) (l2 _) (exp_pos _).le (mul_nonneg (p _) (p _)))
      --> ⊢ rexp (-(t j * disp k)) = rexp (-(t j * sn k.1)) * rexp (-(t j * sn k.2.1)) * rexp (-(t j * interlayer * sn k.2.2))
      simp only [← exp_add, disp]; congr 1; /-> ⊢ -(t j * (sn k.1 + sn k.2.1 + interlayer * sn k.2.2)) = -(t j * sn k.1) + -(t j * sn k.2.1) + -(t j * interlayer * sn k.2.2) -/ ring
    refine (sum_le_sum fun k _ => this k).trans_eq ?_
    --> ⊢ ∑ i, W i * (φ i.1 * φ i.2.1 * χ i.2.2) = …
    simp only [W, sum_mul, mul_sum]; rw [← sum_comm_cycle]; congr! 2 with p _ q
    --> p : ι;  a✝¹ : p ∈ univ;  q : ι;  a✝ : q ∈ univ
    --> ⊢ ∑ z, f p * f q * (wave z (toSite L (x p - x q))).re * (φ z.1 * φ z.2.1 * χ z.2.2) = ↑L ^ 3 * (f p * f q * …)
    have w {a b : ℤ} (ha : |a| ≤ 7) (hb : |b| ≤ 7) : |a - b| ≤ 14 := by linarith [abs_sub a b]
    have := congrArg Complex.re (congrArg₂ (· * ·) (c1 _ (w (hx p).1 (hx q).1))
      (congrArg₂ (· * ·) (c1 _ (w (hx p).2.1 (hx q).2.1)) (c2 _ (w (hx p).2.2 (hx q).2.2))))
    --> this : ((∑ k, ↑(φ k) * ch (k * ↑((x p).1 - (x q).1))) * ((∑ k, ↑(φ k) * ch (k * ↑((x p).2.1 - (x q).2.1))) * ∑ k, ↑(χ k) * ch (k * ↑((x p).2.2 - (x q).2.2)))).re = (↑L * ↑(heat (t j) (m j) ((x p).1 - (x q).1)) * (↑L * ↑(heat (t j) (m j) ((x p).2.1 - (x q).2.1)) * (↑L * ↑(heat (t j * interlayer) (mz j) ((x p).2.2 - (x q).2.2))))).re
    simp only [← Complex.ofReal_natCast, ← Complex.ofReal_mul, Complex.ofReal_re] at this
    --> this : … = ↑L * heat (t j) (m j) ((x p).1 - (x q).1) * (↑L * heat (t j) (m j) ((x p).2.1 - (x q).2.1) * (↑L * heat (t j * interlayer) (mz j) ((x p).2.2 - (x q).2.2)))
    refine Eq.trans ?_ ((congrArg (f p * f q * ·) this).trans (by simp only [Prod.fst_sub, Prod.snd_sub]; /-> ⊢ f p * f q * (↑L * heat (t j) (m j) ((x p).1 - (x q).1) * (↑L * heat (t j) (m j) ((x p).2.1 - (x q).2.1) * (↑L * heat (t j * interlayer) (mz j) ((x p).2.2 - (x q).2.2)))) = ↑L ^ 3 * (f p * f q * (heat (t j) (m j) ((x p).1 - (x q).1) * heat (t j) (m j) ((x p).2.1 - (x q).2.1) * heat (t j * interlayer) (mz j) ((x p).2.2 - (x q).2.2))) -/ ring))
    --> ⊢ … = f p * f q * ((∑ k, ↑(φ k) * ch (k * ↑((x p).1 - (x q).1))) * ((∑ k, ↑(φ k) * ch (k * ↑((x p).2.1 - (x q).2.1))) * ∑ k, ↑(χ k) * ch (k * ↑((x p).2.2 - (x q).2.2)))).re
    simp only [sum_mul]; simp only [mul_sum, Complex.re_sum, Fintype.sum_prod_type]
    --> ⊢ ∑ x_1, ∑ x_2, ∑ x_3, f p * f q * (wave (x_1, x_2, x_3) (toSite L (x p - x q))).re * (φ x_1 * φ x_2 * χ x_3) = ∑ x_1, ∑ x_2, ∑ i, f p * f q * (↑(φ x_1) * ch (x_1 * ↑((x p).1 - (x q).1)) * (↑(φ x_2) * ch (x_2 * ↑((x p).2.1 - (x q).2.1)) * (↑(χ i) * ch (i * ↑((x p).2.2 - (x q).2.2))))).re
    congr! 3; simp [wave, toSite]; /-> x✝² : ZMod L;  a✝² : x✝² ∈ univ;  x✝¹ : ZMod L;  a✝¹ : x✝¹ ∈ univ;  x✝ : ZMod L;  a✝ : x✝ ∈ univ  ⊢ (long) -/ ring
  have e3 : ∑ k, W k * (1 / disp k) ≤ ∑ j ∈ range K, (t (j + 1) - t j) * ∑ k, W k * exp (-(t j * disp k)) +
      ∑ k, W k * (exp (-(t K * disp k)) / disp k) := by
    simp only [mul_sum, mul_left_comm _ (W _)]; rw [sum_comm, ← sum_add_distrib]
    --> ⊢ ∑ k, W k * (1 / disp k) ≤ ∑ x, (∑ x_1 ∈ range K, W x * ((t (x_1 + 1) - t x_1) * rexp (-(t x_1 * disp x))) + W x * (rexp (-(t K * disp x)) / disp x))
    refine sum_le_sum fun k _ => ?_
    --> k : Site L;  x✝ : k ∈ univ
    --> ⊢ W k * (1 / disp k) ≤ ∑ x ∈ range K, W k * ((t (x + 1) - t x) * rexp (-(t x * disp k))) + W k * (rexp (-(t K * disp k)) / disp k)
    rw [← mul_sum, ← mul_add]
    --> ⊢ W k * (1 / disp k) ≤ W k * (∑ i ∈ range K, (t (i + 1) - t i) * rexp (-(t i * disp k)) + rexp (-(t K * disp k)) / disp k)
    exact mul_le_mul_of_nonneg_left (inv_le_sum t h0 (disp_nonneg k) K fun k hk => (ht k hk).2.1) (by rw [hW]; positivity)
  have e4 := sum_le_sum fun k (_ : k ∈ univ) => mul_le_mul_of_nonneg_right (W1 k) (div_nonneg (exp_pos (-(t K * disp k))).le (disp_nonneg k))
  --> e4 : ∑ i, W i * (rexp (-(t K * disp i)) / disp i) ≤ ∑ i, (3375 * ∑ p, ∑ q, f p * f q * if x p - x q = 0 then 1 else 0) * (rexp (-(t K * disp i)) / disp i)
  rw [← mul_sum] at e4
  --> e4 : … ≤ … * ∑ i, rexp (-(t K * disp i)) / disp i
  have e5 := e4.trans (mul_le_mul_of_nonneg_left (tail_le hT) (le_trans (by rw [hW]; positivity) (W1 0)))
  --> e5 : ∑ i, W i * (rexp (-(t K * disp i)) / disp i) ≤ (3375 * ∑ p, ∑ q, f p * f q * if x p - x q = 0 then 1 else 0) * (↑L ^ 3 * tailC (t K))
  have e6 := sum_le_sum fun j hj => mul_le_mul_of_nonneg_left (e2 j hj) (sub_nonneg.2 (ht j (mem_range.1 hj)).2.1)
  --> e6 : ∑ i ∈ range K, (t (i + 1) - t i) * ∑ k, W k * rexp (-(t i * disp k)) ≤ ∑ i ∈ range K, (t (i + 1) - t i) * (↑L ^ 3 * ∑ p, ∑ q, f p * f q * (heat (t i) (m i) (x p - x q).1 * heat (t i) (m i) (x p - x q).2.1 * heat (t i * interlayer) (mz i) (x p - x q).2.2))
  rw [e1, div_le_iff₀ (by positivity)]
  --> ⊢ ∑ k, W k * (1 / disp k) ≤ (∑ p, …) * (4 * ↑L ^ 3)
  refine (e3.trans (add_le_add e6 e5)).trans_eq ?_
  --> ⊢ ∑ i ∈ range K, (t (i + 1) - t i) * (↑L ^ 3 * ∑ p, ∑ q, f p * f q * (heat (t i) (m i) (x p - x q).1 * heat (t i) (m i) (x p - x q).2.1 * heat (t i * interlayer) (mz i) (x p - x q).2.2)) + (3375 * ∑ p, ∑ q, f p * f q * if x p - x q = 0 then 1 else 0) * (↑L ^ 3 * tailC (t K)) = …
  simp only [mul_sum, sum_mul]; rw [← sum_comm_cycle]; simp only [← sum_add_distrib]; congr! 2
  --> x✝¹ : ι;  a✝¹ : x✝¹ ∈ univ;  x✝ : ι;  a✝ : x✝ ∈ univ  ⊢ (long)
  simp only [add_div, mul_add, add_mul, sum_div, mul_sum, sum_mul]; congr 1
  --> ⊢ ∑ z ∈ range K, (t (z + 1) - t z) * (↑L ^ 3 * (f x✝¹ * f x✝ * (heat (t z) (m z) (x x✝¹ - x x✝).1 * heat (t z) (m z) (x x✝¹ - x x✝).2.1 * heat (t z * interlayer) (mz z) (x x✝¹ - x x✝).2.2))) = ∑ i ∈ range K, f x✝¹ * f x✝ * ((t (i + 1) - t i) * (heat (t i) (m i) (x x✝¹ - x x✝).1 * heat (t i) (m i) (x x✝¹ - x x✝).2.1 * heat (t i * interlayer) (mz i) (x x✝¹ - x x✝).2.2) / 4) * (4 * ↑L ^ 3)
  · congr! 1; ring
  --> ⊢ 3375 * (f x✝¹ * f x✝ * if x x✝¹ - x x✝ = 0 then 1 else 0) * (↑L ^ 3 * tailC (t K)) = f x✝¹ * f x✝ * (tailC (t K) * (3375 * if x x✝¹ - x x✝ = 0 then 1 else 0) / 4) * (4 * ↑L ^ 3)
  · ring
end Neel
end

/-! ## States of nearly least energy in which the order parameter is sharp -/
noncomputable section
namespace Neel
set_option maxHeartbeats 600000
open Finset Matrix
open scoped Matrix.Norms.L2Operator

section State
variable {B : Type} [Fintype B] [DecidableEq B] {φ : B → ℂ}
lemma nsq_norm (φ : B → ℂ) : nsq φ = ‖WithLp.toLp 2 φ‖ ^ 2 := by rw [EuclideanSpace.norm_sq_eq]; /-> ⊢ nsq φ = ∑ i, ‖(WithLp.toLp 2 φ).ofLp i‖ ^ 2 -/ rfl
lemma ev_le (h : nsq φ = 1) (A : Matrix B B ℂ) : |ev φ A| ≤ ‖A‖ := by
  have h1 : ‖WithLp.toLp 2 φ‖ = 1 := by rw [nsq_norm] at h; /-> h : ‖WithLp.toLp 2 φ‖ ^ 2 = 1 -/ nlinarith [norm_nonneg (WithLp.toLp 2 φ)]
  have h2 := norm_inner_le_norm (𝕜 := ℂ) (WithLp.toLp 2 φ) (WithLp.toLp 2 (A *ᵥ φ))
  --> h2 : ‖inner ℂ (WithLp.toLp 2 φ) (WithLp.toLp 2 (A *ᵥ φ))‖ ≤ ‖WithLp.toLp 2 φ‖ * ‖WithLp.toLp 2 (A *ᵥ φ)‖
  have h3 := l2_opNorm_mulVec A (WithLp.toLp 2 φ)
  --> h3 : ‖(EuclideanSpace.equiv B ℂ).symm (A *ᵥ (WithLp.toLp 2 φ).ofLp)‖ ≤ ‖A‖ * ‖WithLp.toLp 2 φ‖
  rw [h1, one_mul, EuclideanSpace.inner_toLp_toLp, dotProduct_comm] at h2
  --> h2 : ‖star φ ⬝ᵥ A *ᵥ φ‖ ≤ ‖WithLp.toLp 2 (A *ᵥ φ)‖
  rw [h1, mul_one] at h3
  --> h3 : ‖(EuclideanSpace.equiv B ℂ).symm (A *ᵥ (WithLp.toLp 2 φ).ofLp)‖ ≤ ‖A‖
  exact (Complex.abs_re_le_norm _).trans (h2.trans h3)
lemma ev_pos (φ : B → ℂ) (A : Matrix B B ℂ) : 0 ≤ ev φ (star A * A) := by rw [ev_sq]; /-> ⊢ 0 ≤ nsq (A *ᵥ φ) -/ exact nsq_nonneg _
def Pos (P : Matrix B B ℂ) : Prop := ∀ χ, 0 ≤ ev χ P
lemma Pos.conj {P : Matrix B B ℂ} (h : Pos P) (φ A) : 0 ≤ ev φ (star A * P * A) := by rw [ev_conj]; /-> ⊢ 0 ≤ (ev (A *ᵥ φ)) P -/ exact h _
lemma Pos.cs {P : Matrix B B ℂ} (h : Pos P) (hP : star P = P) (φ A) : ev φ (P * A) ^ 2 ≤ ev φ P * ev φ (star A * P * A) := by
  have s := ev_star φ (P * A); rw [star_mul, hP] at s
  --> s : (ev φ) (star A * P) = (ev φ) (P * A)
  have := discrim_le_zero (a := ev φ (star A * P * A)) (b := 2 * ev φ (P * A)) (c := ev φ P) fun t => by
    --> t : ℝ  ⊢ 0 ≤ (ev φ) (star A * P * A) * (t * t) + 2 * (ev φ) (P * A) * t + (ev φ) P
    have := h.conj φ (1 + t • A)
    --> this : 0 ≤ (ev φ) (star (1 + t • A) * P * (1 + t • A))
    simp [add_mul, mul_add, s] at this; /-> this : 0 ≤ (ev φ) P + t * (ev φ) (P * A) + (t * (ev φ) (P * A) + t * (t * (ev φ) (star A * P * A))) -/ linarith
  --> this : discrim ((ev φ) (star A * P * A)) (2 * (ev φ) (P * A)) ((ev φ) P) ≤ 0
  unfold discrim at this; /-> this : (2 * (ev φ) (P * A)) ^ 2 - 4 * (ev φ) (star A * P * A) * (ev φ) P ≤ 0 -/ linarith
/-- Second-order perturbation theory. -/
lemma second {P F : Matrix B B ℂ} (hF : star F = F) {g : ℝ} (h : ∀ t : ℝ, Pos (P + t • F + (t ^ 2 * g) • 1)) (hφ : nsq φ = 1) (A) (t : ℝ) :
    0 ≤ ev φ P + t ^ 2 * (ev φ (star A * P * A) + 2 * ev φ (F * A) + g * (1 + t ^ 2 * ev φ (star A * A))) := by
  have s := ev_star φ (F * A); rw [star_mul, hF] at s
  --> s : (ev φ) (star A * F) = (ev φ) (F * A)
  have a := (h t).conj φ (1 + t • A); have b := (h (-t)).conj φ (1 + (-t) • A)
  --> a : 0 ≤ (ev φ) (star (1 + t • A) * (P + t • F + (t ^ 2 * g) • 1) * (1 + t • A))
  --> b : 0 ≤ (ev φ) (star (1 + -t • A) * (P + -t • F + ((-t) ^ 2 * g) • 1) * (1 + -t • A))
  simp only [star_add, star_one, star_smul, star_trivial, add_mul, mul_add, smul_mul_assoc, mul_smul_comm, one_mul, mul_one,
    map_add, map_smul, smul_eq_mul, s, ev_one, hφ] at a b
  --> a : 0 ≤ (ev φ) P + t * (ev φ) (star A * P) + (t * (ev φ) F + t * (t * (ev φ) (F * A))) + (t ^ 2 * g + t ^ 2 * g * (t * (ev φ) (star A))) + (t * (ev φ) (P * A) + t * (t * (ev φ) (star A * P * A)) + (t * (t * (ev φ) (F * A)) + t * (t * (t * (ev φ) (star A * F * A)))) + (t * (t ^ 2 * g * (ev φ) A) + t * (t ^ 2 * g * (t * (ev φ) (star A * A)))))
  --> b : 0 ≤ (ev φ) P + -t * (ev φ) (star A * P) + (-t * (ev φ) F + -t * (-t * (ev φ) (F * A))) + ((-t) ^ 2 * g + (-t) ^ 2 * g * (-t * (ev φ) (star A))) + (-t * (ev φ) (P * A) + -t * (-t * (ev φ) (star A * P * A)) + (-t * (-t * (ev φ) (F * A)) + -t * (-t * (-t * (ev φ) (star A * F * A)))) + (-t * ((-t) ^ 2 * g * (ev φ) A) + -t * ((-t) ^ 2 * g * (-t * (ev φ) (star A * A)))))
  linarith
lemma ev_sq_le (h : nsq φ = 1) (A : Matrix B B ℂ) : ev φ (star A * A) ≤ ‖A‖ ^ 2 := by
  grw [le_abs_self (ev φ _), ev_le h, norm_mul_le, norm_star, sq]
def ad (H : Matrix B B ℂ) : Matrix B B ℂ →ₗ[ℝ] Matrix B B ℂ := LinearMap.mulLeft ℝ H - LinearMap.mulRight ℝ H
lemma ad_eq (H A : Matrix B B ℂ) : ad H A = H * A - A * H := rfl
lemma ad_mul (H A C : Matrix B B ℂ) : ad H (A * C) = ad H A * C + A * ad H C := by simp only [ad_eq]; /-> ⊢ H * (A * C) - A * C * H = (H * A - A * H) * C + A * (H * C - C * H) -/ noncomm_ring
lemma ad_norm (H A : Matrix B B ℂ) : ‖ad H A‖ ≤ 2 * ‖H‖ * ‖A‖ := by
  grw [ad_eq, norm_sub_le, norm_mul_le, norm_mul_le]; /-> ⊢ ‖H‖ * ‖A‖ + ‖A‖ * ‖H‖ ≤ 2 * ‖H‖ * ‖A‖ -/ linarith

lemma sharpen (K W : Matrix B B ℂ) (m : Fin 3 → Matrix B B ℂ) (sK : star K = K) (sW : star W = W) (sm : ∀ a, star (m a) = m a)
    {ψ : B → ℂ} (hψ : nsq ψ = 1) {ε : ℝ} (hε : 0 < ε) : ∃ φ, nsq φ = 1 ∧ ev φ (K + W) - ε * ∑ a, ev φ (m a) ^ 2 ≤ ev ψ (K + W) ∧
    (∀ A, ev φ ((K + W - ev φ (K + W) • 1 - ∑ a, (2 * ε * ev φ (m a)) • (m a - ev φ (m a) • 1)) * A) = 0) ∧ ∀ a, let X := m a - ev φ (m a) • 1
    8 * ε * ev φ (X * X) ^ 2 ≤ (1 + ev φ (X * X)) * ‖ad (m a) (ad (m a) (K + W - ∑ b, (2 * ε * ev φ (m b)) • m b))‖ := by
  have sH : star (K + W) = K + W := by simp [sK, sW]
  generalize K + W = H at *
  --> H : Matrix B B ℂ;  sH : star H = H
  --> ⊢ ∃ φ, nsq φ = 1 ∧ (ev φ) H - ε * ∑ a, (ev φ) (m a) ^ 2 ≤ (ev ψ) H ∧ (∀ (A : Matrix B B ℂ), (ev φ) ((H - (ev φ) H • 1 - …) * A) = 0) ∧ ∀ (a : Fin 3), let X := m a - (ev φ) (m a) • 1; 8 * ε * (ev φ) (X * X) ^ 2 ≤ (1 + (ev φ) (X * X)) * ‖(ad (m a)) ((ad (m a)) (H - ∑ b, (2 * ε * (ev φ) (m b)) • m b))‖
  have hc : IsCompact {φ : B → ℂ | nsq φ = 1} := by
    refine Metric.isCompact_of_isClosed_isBounded (isClosed_eq (by unfold nsq; fun_prop) continuous_const) (isBounded_iff_forall_norm_le.2 ⟨1, fun φ h => ?_⟩)
    --> φ : B → ℂ;  h : φ ∈ {φ | nsq φ = 1}  ⊢ ‖φ‖ ≤ 1
    refine (pi_norm_le_iff_of_nonneg zero_le_one).2 fun i => ?_
    --> i : B  ⊢ ‖φ i‖ ≤ 1
    have := (single_le_sum (f := fun s => ‖φ s‖ ^ 2) (fun _ _ => by positivity) (mem_univ i)).trans_eq h
    --> this : ‖φ i‖ ^ 2 ≤ 1
    nlinarith
  obtain ⟨φ, (hφ : nsq φ = 1), hm⟩ := hc.exists_isMinOn ⟨ψ, hψ⟩ (f := fun φ => ev φ H - ε * ∑ a, ev φ (m a) ^ 2)
    (by simp only [← mean_eq, mean, dotProduct, mulVec, Pi.star_apply]; /-> ⊢ ContinuousOn (fun φ => (∑ x, star (φ x) * ∑ x_1, H x x_1 * φ x_1).re - ε * ∑ x, (∑ x_1, star (φ x_1) * ∑ x_2, m x x_1 x_2 * φ x_2).re ^ 2) {φ | nsq φ = 1} -/ fun_prop)
  --> φ : B → ℂ;  hφ : nsq φ = 1
  --> hm : IsMinOn (fun φ => (ev φ) H - ε * ∑ a, (ev φ) (m a) ^ 2) {φ | nsq φ = 1} φ
  replace hm (χ) (h : nsq χ = 1) : ev φ H - ε * ∑ a, ev φ (m a) ^ 2 ≤ ev χ H - ε * ∑ a, ev χ (m a) ^ 2 := hm h
  let P := H - ev φ H • 1 - ∑ a, (2 * ε * ev φ (m a)) • (m a - ev φ (m a) • 1)
  have sP : star P = P := by simp [P, sH, sm]
  have P0 : ev φ P = 0 := by simp [P, ev_one, hφ]
  have hP (a) (s : ℝ) : Pos (P + (-2 * ε * s) • (m a - ev φ (m a) • 1) + (ε * s ^ 2) • 1) := ev_nonneg_of_states _ fun χ hχ => by
    --> a : Fin 3;  s : ℝ;  χ : B → ℂ;  hχ : nsq χ = 1
    --> ⊢ 0 ≤ (ev χ) (P + (-2 * ε * s) • (m a - (ev φ) (m a) • 1) + (ε * s ^ 2) • 1)
    have h1 := hm χ hχ
    --> h1 : (ev φ) H - ε * ∑ a, (ev φ) (m a) ^ 2 ≤ (ev χ) H - ε * ∑ a, (ev χ) (m a) ^ 2
    have h2 := mul_le_mul_of_nonneg_left (single_le_sum (f := fun a => (ev χ (m a) - ev φ (m a)) ^ 2) (fun _ _ => by positivity) (mem_univ a)) hε.le
    --> h2 : ε * ((ev χ) (m a) - (ev φ) (m a)) ^ 2 ≤ ε * ∑ x, ((ev χ) (m x) - (ev φ) (m x)) ^ 2
    simp only [P, map_add, map_sub, map_smul, smul_eq_mul, ev_one, hχ, Fin.sum_univ_three] at h1 h2 ⊢
    --> h1 : (ev φ) H - ε * ((ev φ) (m 0) ^ 2 + (ev φ) (m 1) ^ 2 + (ev φ) (m 2) ^ 2) ≤ (ev χ) H - ε * ((ev χ) (m 0) ^ 2 + (ev χ) (m 1) ^ 2 + (ev χ) (m 2) ^ 2)
    --> h2 : … ≤ ε * (((ev χ) (m 0) - (ev φ) (m 0)) ^ 2 + ((ev χ) (m 1) - (ev φ) (m 1)) ^ 2 + ((ev χ) (m 2) - (ev φ) (m 2)) ^ 2)
    --> ⊢ 0 ≤ (ev χ) H - (ev φ) H * 1 - (2 * ε * (ev φ) (m 0) * ((ev χ) (m 0) - (ev φ) (m 0) * 1) + 2 * ε * (ev φ) (m 1) * ((ev χ) (m 1) - (ev φ) (m 1) * 1) + 2 * ε * (ev φ) (m 2) * ((ev χ) (m 2) - (ev φ) (m 2) * 1)) + -2 * ε * s * ((ev χ) (m a) - (ev φ) (m a) * 1) + ε * s ^ 2 * 1
    linarith [mul_nonneg hε.le (sq_nonneg (ev χ (m a) - ev φ (m a) - s))]
  have hP0 : Pos P := by simpa using hP 0 0
  have PA (A) : ev φ (P * A) = 0 := by simpa [P0] using hP0.cs sP φ A
  refine ⟨φ, hφ, (hm ψ hψ).trans (sub_le_self _ (by positivity)), PA, fun a => ?_⟩
  --> a : Fin 3
  intro X
  --> X : Matrix B B ℂ
  --> ⊢ 8 * ε * (ev φ) (X * X) ^ 2 ≤ (1 + (ev φ) (X * X)) * ‖(ad (m a)) ((ad (m a)) (H - ∑ b, (2 * ε * (ev φ) (m b)) • m b))‖
  have sX : star X = X := by simp [X, sm]
  have V0 := ev_pos φ X; rw [sX] at V0
  --> V0 : 0 ≤ (ev φ) (X * X)
  have e1 : ad (m a) = ad X := by ext1 A; /-> A : Matrix B B ℂ  ⊢ (ad (m a)) A = (ad X) A -/ simp [ad_eq, X, sub_mul, mul_sub]
  have e2 : ev φ (ad (m a) (ad (m a) P)) = -2 * ev φ (X * P * X) := by
    have := ev_star φ (P * (X * X)); rw [PA] at this; simp only [star_mul, sX, sP, mul_assoc] at this
    --> this : (ev φ) (X * (X * P)) = 0
    simp only [e1, ad_eq, mul_sub, sub_mul, map_sub, mul_assoc, PA, this]; /-> ⊢ 0 - (ev φ) (X * (P * X)) - ((ev φ) (X * (P * X)) - 0) = -2 * (ev φ) (X * (P * X)) -/ ring
  have e3 := discrim_le_zero (a := ε * (1 + ev φ (X * X))) (b := -4 * ε * ev φ (X * X)) (c := ev φ (X * P * X)) fun s => by
    --> s : ℝ  ⊢ 0 ≤ ε * (1 + (ev φ) (X * X)) * (s * s) + -4 * ε * (ev φ) (X * X) * s + (ev φ) (X * P * X)
    have := second (P := P) (F := (-2 * ε * s) • X) (g := ε * s ^ 2) (by simp [sX])
      (fun t => by convert hP a (t * s) using 1; simp only [X]; module) hφ X 1
    --> this : 0 ≤ (ev φ) P + 1 ^ 2 * ((ev φ) (star X * P * X) + 2 * (ev φ) ((-2 * ε * s) • X * X) + ε * s ^ 2 * (1 + 1 ^ 2 * (ev φ) (star X * X)))
    simp only [sX, P0, smul_mul_assoc, map_smul, smul_eq_mul] at this; /-> this : 0 ≤ 0 + 1 ^ 2 * ((ev φ) (X * P * X) + 2 * (-2 * ε * s * (ev φ) (X * X)) + ε * s ^ 2 * (1 + 1 ^ 2 * (ev φ) (X * X))) -/ linarith
  --> e3 : discrim (ε * (1 + (ev φ) (X * X))) (-4 * ε * (ev φ) (X * X)) ((ev φ) (X * P * X)) ≤ 0
  have e4 := (abs_le.1 (ev_le hφ (ad (m a) (ad (m a) P)))).2
  --> e4 : (ev φ) ((ad (m a)) ((ad (m a)) P)) ≤ ‖(ad (m a)) ((ad (m a)) P)‖
  have e5 := mul_le_mul_of_nonneg_left (abs_le.1 (ev_le hφ (ad (m a) (ad (m a) P)))).1 (show 0 ≤ ε * (1 + ev φ (X * X)) by positivity)
  --> e5 : ε * (1 + (ev φ) (X * X)) * -‖(ad (m a)) ((ad (m a)) P)‖ ≤ ε * (1 + (ev φ) (X * X)) * (ev φ) ((ad (m a)) ((ad (m a)) P))
  have e6 : ad (m a) P = ad (m a) (H - ∑ b, (2 * ε * ev φ (m b)) • m b) := by simp [P, show ad (m a) 1 = 0 by simp [ad_eq]]
  rw [e2] at e5; rw [← e6]; unfold discrim at e3
  --> e3 : (-4 * ε * (ev φ) (X * X)) ^ 2 - 4 * (ε * (1 + (ev φ) (X * X))) * (ev φ) (X * P * X) ≤ 0
  --> e5 : ε * (1 + (ev φ) (X * X)) * -‖(ad (m a)) ((ad (m a)) P)‖ ≤ ε * (1 + (ev φ) (X * X)) * (-2 * (ev φ) (X * P * X))
  --> ⊢ 8 * ε * (ev φ) (X * X) ^ 2 ≤ (1 + (ev φ) (X * X)) * ‖(ad (m a)) ((ad (m a)) P)‖
  refine le_of_mul_le_mul_left ?_ hε; /-> ⊢ ε * (8 * ε * (ev φ) (X * X) ^ 2) ≤ ε * ((1 + (ev φ) (X * X)) * ‖(ad (m a)) ((ad (m a)) P)‖) -/ linarith

def Smooth (M : Matrix B B ℂ) (δ : ℝ) (A : Matrix B B ℂ) : Prop := ‖A‖ ≤ 1 ∧ ‖ad M A‖ ≤ 2 * δ ∧ ‖ad M (ad M A)‖ ≤ 4 * δ ^ 2
lemma Smooth.mul {M A C : Matrix B B ℂ} {δ : ℝ} (a : Smooth M δ A) (c : Smooth M δ C) : ‖ad M (ad M (A * C))‖ ≤ 16 * δ ^ 2 := by
  simp only [ad_mul, map_add]
  --> ⊢ ‖(ad M) ((ad M) A) * C + (ad M) A * (ad M) C + ((ad M) A * (ad M) C + A * (ad M) ((ad M) C))‖ ≤ 16 * δ ^ 2
  refine (norm_add_le_of_le (norm_add_le_of_le (norm_mul_le_of_le a.2.2 c.1) (norm_mul_le_of_le a.2.1 c.2.1))
    (norm_add_le_of_le (norm_mul_le_of_le a.2.1 c.2.1) (norm_mul_le_of_le a.1 c.2.2))).trans_eq (by ring)
lemma norm_comb {ι : Type} [Fintype ι] (w : ι → ℝ) {A : ι → Matrix B B ℂ} {c : ℝ} (h : ∀ i, ‖A i‖ ≤ c) : ‖∑ i, w i • A i‖ ≤ (∑ i, |w i|) * c := by
  rw [sum_mul]; /-> ⊢ ‖∑ i, w i • A i‖ ≤ ∑ i, |w i| * c -/ exact norm_sum_le_of_le _ fun i _ => by grw [norm_smul, h i]; /-> i : ι;  x✝ : i ∈ univ  ⊢ ‖w i‖ * c ≤ |w i| * c -/ rfl
lemma norm_three {A : Fin 3 → Matrix B B ℂ} {c : ℝ} (h : ∀ i, ‖A i‖ ≤ c) : ‖∑ i, A i‖ ≤ 3 * c :=
  (norm_sum_le_of_le _ fun i _ => h i).trans (by simp)
end State

variable {L : ℕ} [NeZero L]
def pauliM (a : Fin 3) : Matrix Sp Sp ℂ := (2 : ℂ) • spinMatrix a
lemma pauliM_eq : pauliM = ![!![0, 1; 1, 0], !![0, Complex.I; -Complex.I, 0], !![-1, 0; 0, 1]] := by
  ext a i j; /-> a : Fin 3;  i j : Sp  ⊢ pauliM a i j = ![!![0, 1; 1, 0], !![0, Complex.I; -Complex.I, 0], !![-1, 0; 0, 1]] a i j -/ fin_cases a <;> fin_cases i <;> fin_cases j <;> simp [pauliM, spinMatrix, raising, twoS] <;> ring
/-- The Pauli matrices. -/
def sig (x : Site L) (a : Fin 3) : Operator (Site L) := onSite (pauliM a) x
lemma sig_eq (x : Site L) (a) : sig x a = (2 : ℝ) • spin a x := by rw [sig, pauliM, onSite_smul, ← Complex.coe_smul]; /-> ⊢ 2 • onSite (spinMatrix a) x = ↑2 • spin a x -/ rfl
@[simp] lemma sig_star (x : Site L) (a) : star (sig x a) = sig x a := by simp [sig_eq]
lemma sig_sq (x : Site L) (a) : sig x a * sig x a = 1 := by
  rw [sig, onSite_mul, ← onSite_one x, pauliM_eq]; congr 1; /-> ⊢ ![!![0, 1; 1, 0], !![0, Complex.I; -Complex.I, 0], !![-1, 0; 0, 1]] a * ![!![0, 1; 1, 0], !![0, Complex.I; -Complex.I, 0], !![-1, 0; 0, 1]] a = 1 -/ fin_cases a <;> simp <;> exact one_fin_two.symm
lemma sig_mul (x : Site L) (a) : sig x a * sig x (a + 1) = Complex.I • sig x (a + 2) := by
  simp only [sig]; rw [onSite_mul, ← onSite_smul, pauliM_eq]; congr 1; /-> ⊢ ![!![0, 1; 1, 0], !![0, Complex.I; -Complex.I, 0], !![-1, 0; 0, 1]] a * ![!![0, 1; 1, 0], !![0, Complex.I; -Complex.I, 0], !![-1, 0; 0, 1]] (a + 1) = Complex.I • ![!![0, 1; 1, 0], !![0, Complex.I; -Complex.I, 0], !![-1, 0; 0, 1]] (a + 2) -/ fin_cases a <;> simp
lemma sig_norm (x : Site L) (a) : ‖sig x a‖ = 1 := CStarRing.norm_of_mem_unitary ⟨by simp [sig_sq], by simp [sig_sq]⟩
lemma sub_abs (x : Site L) : |sublattice x| = 1 := by simp [sublattice]
def mag (L : ℕ) [NeZero L] (a : Fin 3) : Operator (Site L) := ∑ x, (sublattice x / L ^ 3) • sig x a
@[simp] lemma mag_star (a) : star (mag L a) = mag L a := by simp [mag]
lemma ham_sig : hamiltonian L = (1 / 8 : ℝ) • ∑ x, ∑ y, cpl x y • ∑ a, sig x a * sig y a := by
  simp only [ham_eq, exchange, sig_eq, smul_mul_smul, smul_sum, smul_smul]; congr! 4; /-> x✝² : Site L;  a✝² : x✝² ∈ univ;  x✝¹ : Site L;  a✝¹ : x✝¹ ∈ univ;  x✝ : Fin 3;  a✝ : x✝ ∈ univ  ⊢ 1 / 2 * cpl x✝² x✝¹ = 1 / 8 * (cpl x✝² x✝¹ * (2 * 2)) -/ ring
lemma ham_star : star (hamiltonian L) = hamiltonian L := by
  simp only [ham_sig, star_smul, star_sum, star_mul, sig_star, star_trivial]; /-> ⊢ (1 / 8) • ∑ x, ∑ x_1, cpl x x_1 • ∑ x_2, sig x_1 x_2 * sig x x_2 = (1 / 8) • ∑ x, ∑ y, cpl x y • ∑ a, sig x a * sig y a -/ rw [cpl_swap]

/-- A state `φ` of nearly least energy, whose order parameter is nearly `v • n`. -/
structure Approx (L : ℕ) [NeZero L] (E v0 η : ℝ) where
  φ : (Site L → Sp) → ℂ
  ψ : (Site L → Sp) → ℂ
  n : Fin 3 → ℝ
  v : ℝ
  ground : IsGroundState (hamiltonian L) ψ
  energy : ev ψ (hamiltonian L) ≤ L ^ 3 * E
  unit : nsq φ = 1
  n_unit : ∑ a, n a ^ 2 = 1
  v_mem : v ∈ Set.Icc 0 v0
  low : ∀ A, |ev φ ((hamiltonian L - ev ψ (hamiltonian L) • 1) * A)| ≤ η * ‖A‖
  sharp : ∀ a A, |ev φ ((mag L a - (v * n a) • 1) * A)| ≤ η * ‖A‖

lemma approx_exists {b v0 η : ℝ} (E : ℝ) (hv : 0 < v0) (hb : 4 * b < v0 ^ 2) (hη : 0 < η) : ∃ L0 : ℕ, ∀ (L : ℕ) [NeZero L], L0 ≤ L → ∀ ψ,
    IsGroundState (hamiltonian L) ψ → ev ψ (hamiltonian L) ≤ L ^ 3 * E → ev ψ (staggeredSquared L) ≤ L ^ 6 * b → Nonempty (Approx L E v0 η) := by
  obtain ⟨κ, hκ, rfl⟩ : ∃ κ : ℝ, 0 < κ ∧ η = 21 * κ := ⟨η / 21, by positivity, by ring⟩
  --> ⊢ ∃ L0, ∀ (L : ℕ) [inst : NeZero L], L0 ≤ L → ∀ (ψ : (Site L → Fin (twoS + 1)) → ℂ), IsGroundState (hamiltonian L) ψ → (ev ψ) (hamiltonian L) ≤ ↑L ^ 3 * E → … → Nonempty (Approx L E v0 (21 * κ))
  obtain ⟨ε, hε, ε1, ε2⟩ : ∃ ε : ℝ, 0 < ε ∧ ε ≤ κ ∧ ε ≤ κ * (v0 ^ 2 - 4 * b) / 3 :=
    ⟨_, lt_min hκ (by have := sub_pos.2 hb; positivity), min_le_left _ _, min_le_right _ _⟩
  let C := 6 * ∑ d, |Jd d| + 72 * κ
  obtain ⟨L0, hL0⟩ := exists_nat_gt (5 * C / (8 * ε * κ ^ 4))
  --> L0 : ℕ;  hL0 : 5 * C / (8 * ε * κ ^ 4) < ↑L0
  refine ⟨L0, fun L _ hL ψ hψ hE hM => ?_⟩
  --> L : ℕ;  x✝ : NeZero L;  hL : L0 ≤ L;  ψ : (Site L → Fin (twoS + 1)) → ℂ
  --> hψ : IsGroundState (hamiltonian L) ψ;  hE : (ev ψ) (hamiltonian L) ≤ ↑L ^ 3 * E
  --> hM : (ev ψ) (staggeredSquared L) ≤ ↑L ^ 6 * b
  have Lp := L_pos (L := L)
  --> Lp : 0 < ↑L
  have L1 : (1 : ℝ) ≤ L := Nat.one_le_cast.2 (NeZero.pos L)
  obtain ⟨δ, hδ⟩ : ∃ δ : ℝ, δ = 1 / L ^ 3 := ⟨_, rfl⟩
  have δ0 : 0 < δ := by rw [hδ]; /-> ⊢ 0 < 1 / ↑L ^ 3 -/ positivity
  have δ1 : δ ≤ 1 := by rw [hδ]; /-> ⊢ 1 / ↑L ^ 3 ≤ 1 -/ exact div_le_one_of_le₀ (one_le_pow₀ L1) (by positivity)
  have δ2 : 5 * C * δ ≤ 8 * ε * κ ^ 4 := by
    rw [hδ, mul_one_div, div_le_comm₀ (by positivity) (by positivity)]
    --> ⊢ 5 * C / (8 * ε * κ ^ 4) ≤ ↑L ^ 3
    exact hL0.le.trans ((Nat.cast_le.2 hL).trans (le_self_pow₀ L1 (by simp)))
  have wa (x : Site L) : |sublattice x / L ^ 3| = δ := by simp [abs_div, sub_abs, hδ]
  have ws : ∑ x : Site L, |sublattice x / L ^ 3| = 1 := by simp only [wa, sum_const, card_univ, nsmul_eq_mul, card_site, hδ]; /-> ⊢ ↑L ^ 3 * (1 / ↑L ^ 3) = 1 -/ field_simp
  have loc (a) (x : Site L) (A) (h : ∀ y, y ≠ x → Commute (sig y a) A) :
      (∀ y, y ≠ x → Commute (sig y a) (ad (mag L a) A)) ∧ ‖ad (mag L a) A‖ ≤ 2 * δ * ‖A‖ := by
    have : ad (mag L a) A = (sublattice x / L ^ 3) • ad (sig x a) A := by
      simp only [ad_eq, mag, sum_mul, mul_sum, smul_mul_assoc, mul_smul_comm, ← sum_sub_distrib, ← smul_sub]
      --> ⊢ ∑ x, (sublattice x / ↑L ^ 3) • (sig x a * A - A * sig x a) = (sublattice x / ↑L ^ 3) • (sig x a * A - A * sig x a)
      exact Fintype.sum_eq_single x fun y hy => by rw [(h y hy).eq, sub_self, smul_zero]
    rw [this]; refine ⟨fun y hy => ?_, by grw [norm_smul, ad_norm, sig_norm, Real.norm_eq_abs, wa]; /-> ⊢ δ * (2 * 1 * ‖A‖) ≤ 2 * δ * ‖A‖ -/ linarith⟩
    --> y : Site L;  hy : y ≠ x  ⊢ Commute (sig y a) ((sublattice x / ↑L ^ 3) • (ad (sig x a)) A)
    have c : Commute (sig y a) (sig x a) := onSite_comm _ _ hy
    exact ((c.mul_right (h y hy)).sub_right ((h y hy).mul_right c)).smul_right _
  have s1 (a x c) : Smooth (mag L a) δ (sig x c) := by
    obtain ⟨p, q⟩ := loc a x (sig x c) fun y hy => onSite_comm _ _ hy
    --> p : ∀ (y : Site L), y ≠ x → Commute (sig y a) ((ad (mag L a)) (sig x c))
    --> q : ‖(ad (mag L a)) (sig x c)‖ ≤ 2 * δ * ‖sig x c‖
    rw [sig_norm, mul_one] at q
    --> q : ‖(ad (mag L a)) (sig x c)‖ ≤ 2 * δ
    exact ⟨(sig_norm _ _).le, q, by nlinarith [(loc a x _ p).2]⟩
  have s2 (a c) : Smooth (mag L a) δ (mag L c) := by
    unfold Smooth; rw [mag.eq_1 L c]; simp only [map_sum, map_smul]
    --> ⊢ ‖∑ x, (sublattice x / ↑L ^ 3) • sig x c‖ ≤ 1 ∧ ‖∑ x, (sublattice x / ↑L ^ 3) • (ad (mag L a)) (sig x c)‖ ≤ 2 * δ ∧ ‖∑ x, (sublattice x / ↑L ^ 3) • (ad (mag L a)) ((ad (mag L a)) (sig x c))‖ ≤ 4 * δ ^ 2
    exact ⟨by grw [norm_comb _ fun x => (s1 a x c).1, ws, one_mul], by grw [norm_comb _ fun x => (s1 a x c).2.1, ws, one_mul],
      by grw [norm_comb _ fun x => (s1 a x c).2.2, ws, one_mul]⟩
  let Q := ∑ a, mag L a * mag L a
  have Qn : ‖Q‖ ≤ 3 * (1 * 1) := norm_three fun a => norm_mul_le_of_le (s2 a a).1 (s2 a a).1
  have Qb : ev ψ Q ≤ 4 * b := by
    have : Q = (4 / L ^ 6 : ℝ) • staggeredSquared L := by
      simp only [Q, mag, sum_mul_sum, staggeredSquared, exchange, smul_sum, sig_eq, smul_mul_smul, smul_smul]
      --> ⊢ ∑ x, ∑ x_1, ∑ x_2, (sublattice x_1 / ↑L ^ 3 * 2 * (sublattice x_2 / ↑L ^ 3 * 2)) • (spin x x_1 * spin x x_2) = ∑ x, ∑ x_1, ∑ x_2, (4 / ↑L ^ 6 * (sublattice x * sublattice x_1)) • (spin x_2 x * spin x_2 x_1)
      rw [← sum_comm_cycle]; congr! 4; /-> x✝² : Site L;  a✝² : x✝² ∈ univ;  x✝¹ : Site L;  a✝¹ : x✝¹ ∈ univ;  x✝ : Fin 3;  a✝ : x✝ ∈ univ  ⊢ sublattice x✝² / ↑L ^ 3 * 2 * (sublattice x✝¹ / ↑L ^ 3 * 2) = 4 / ↑L ^ 6 * (sublattice x✝² * sublattice x✝¹) -/ ring
    rw [this, map_smul, smul_eq_mul, div_mul_eq_mul_div, div_le_iff₀ (by positivity)]; /-> ⊢ 4 * (ev ψ) (staggeredSquared L) ≤ 4 * b * ↑L ^ 6 -/ linarith
  set K := hamiltonian L - ev ψ (hamiltonian L) • 1 with hK
  obtain ⟨φ, hφ, h1, h2, h3⟩ := sharpen K (κ • Q) (mag L) (by simp [K, ham_star]) (by simp [Q]) mag_star hψ.1 hε
  --> φ : (Site L → Fin (twoS + 1)) → ℂ;  hφ : nsq φ = 1
  --> h1 : (ev φ) (K + κ • Q) - ε * ∑ a, (ev φ) (mag L a) ^ 2 ≤ (ev ψ) (K + κ • Q)
  --> h2 : ∀ (A : Matrix (Site L → Fin (twoS + 1)) (Site L → Fin (twoS + 1)) ℂ), (ev φ) ((K + κ • Q - (ev φ) (K + κ • Q) • 1 - ∑ a, (2 * ε * (ev φ) (mag L a)) • (mag L a - (ev φ) (mag L a) • 1)) * A) = 0
  --> h3 : ∀ (a : Fin 3), have X := mag L a - (ev φ) (mag L a) • 1; 8 * ε * (ev φ) (X * X) ^ 2 ≤ (1 + (ev φ) (X * X)) * ‖(ad (mag L a)) ((ad (mag L a)) (K + κ • Q - ∑ b, (2 * ε * (ev φ) (mag L b)) • mag L b))‖
  have u1 (a) : |ev φ (mag L a)| ≤ 1 := (ev_le hφ _).trans (s2 a a).1
  have u2 : ∑ a, ev φ (mag L a) ^ 2 ≤ 3 := (sum_le_sum fun a _ => (sq_le_one_iff_abs_le_one _).2 (u1 a)).trans (by simp)
  have u3 : ∑ a, |2 * ε * ev φ (mag L a)| ≤ 6 * κ :=
    (sum_le_sum (g := fun _ => 2 * κ) fun a _ => by rw [abs_mul, abs_of_pos (by positivity)]; nlinarith [u1 a]).trans (by simp; /-> ⊢ 3 * (2 * κ) ≤ 6 * κ -/ linarith)
  have Xn (a) : ‖mag L a - ev φ (mag L a) • 1‖ ≤ 2 := by
    grw [norm_sub_le, (s2 a a).1, norm_smul, norm_one, Real.norm_eq_abs, u1]; /-> ⊢ 1 + 1 * 1 ≤ 2 -/ norm_num
  have K0 : ev ψ K = 0 := by simp [K, ev_one, show nsq ψ = 1 from hψ.1]
  have K1 : 0 ≤ ev φ K := by simpa [K, ev_one, hφ, mean_eq] using hψ.2 φ hφ
  have sX (a) : star (mag L a - ev φ (mag L a) • 1) = mag L a - ev φ (mag L a) • 1 := by simp
  have u4 : ∑ a, ev φ (mag L a) ^ 2 ≤ ev φ Q := by
    rw [map_sum]; refine sum_le_sum fun a _ => ?_
    --> a : Fin 3;  x✝ : a ∈ univ  ⊢ (ev φ) (mag L a) ^ 2 ≤ (ev φ) (mag L a * mag L a)
    have := ev_pos φ (mag L a - ev φ (mag L a) • 1)
    --> this : 0 ≤ (ev φ) (star (mag L a - (ev φ) (mag L a) • 1) * (mag L a - (ev φ) (mag L a) • 1))
    simp only [sX, sub_mul, mul_sub, map_sub, smul_mul_assoc, mul_smul_comm, map_smul, one_mul, mul_one, ev_one, hφ, smul_eq_mul] at this; /-> this : 0 ≤ (ev φ) (mag L a * mag L a) - (ev φ) (mag L a) * (ev φ) (mag L a) - ((ev φ) (mag L a) * (ev φ) (mag L a) - (ev φ) (mag L a) * (ev φ) (mag L a)) -/ linarith
  have u0 : 0 ≤ ∑ a, ev φ (mag L a) ^ 2 := sum_nonneg fun _ _ => sq_nonneg _
  simp only [map_add, map_smul, K0, smul_eq_mul] at h1
  --> h1 : (ev φ) K + κ * (ev φ) Q - ε * ∑ a, (ev φ) (mag L a) ^ 2 ≤ 0 + κ * (ev ψ) Q
  obtain ⟨n, n1, n2⟩ : ∃ n : Fin 3 → ℝ, ∑ a, n a ^ 2 = 1 ∧ ∀ a, √(∑ a, ev φ (mag L a) ^ 2) * n a = ev φ (mag L a) := by
    rcases u0.eq_or_lt with h | h
    --> h : 0 = ∑ a, (ev φ) (mag L a) ^ 2
    · refine ⟨![1, 0, 0], by simp [Fin.sum_univ_three], fun a => ?_⟩
      --> a : Fin 3  ⊢ √(∑ a, (ev φ) (mag L a) ^ 2) * ![1, 0, 0] a = (ev φ) (mag L a)
      rw [← h, Real.sqrt_zero, zero_mul]
      --> ⊢ 0 = (ev φ) (mag L a)
      exact (pow_eq_zero_iff two_ne_zero |>.1 ((sum_eq_zero_iff_of_nonneg (fun _ _ => sq_nonneg _)).1 h.symm a (mem_univ _))).symm
    --> h : 0 < ∑ a, (ev φ) (mag L a) ^ 2
    · exact ⟨fun a => ev φ (mag L a) / √(∑ a, ev φ (mag L a) ^ 2), by simp only [div_pow, ← sum_div, Real.sq_sqrt u0, div_self h.ne'],
        fun a => mul_div_cancel₀ _ (Real.sqrt_pos.2 h).ne'⟩
  refine ⟨⟨φ, ψ, n, √(∑ a, ev φ (mag L a) ^ 2), hψ, hE, hφ, n1, ⟨Real.sqrt_nonneg _, Real.sqrt_le_iff.2 ⟨hv.le, ?_⟩⟩, fun A => ?_, fun a A => ?_⟩⟩
  --> ⊢ ∑ a, (ev φ) (mag L a) ^ 2 ≤ v0 ^ 2
  · refine le_of_mul_le_mul_left ?_ hκ; /-> ⊢ κ * ∑ a, (ev φ) (mag L a) ^ 2 ≤ κ * v0 ^ 2 -/ nlinarith
  --> A : Operator (Site L)  ⊢ |(ev φ) ((hamiltonian L - (ev ψ) (hamiltonian L) • 1) * A)| ≤ 21 * κ * ‖A‖
  · have e : |ev φ (K + κ • Q)| ≤ 6 * κ := by
      have := (le_abs_self _).trans ((ev_le hψ.1 Q).trans Qn)
      --> this : (ev ψ) Q ≤ 3 * (1 * 1)
      simp only [map_add, map_smul, smul_eq_mul, abs_le]; /-> ⊢ -(6 * κ) ≤ (ev φ) K + κ * (ev φ) Q ∧ (ev φ) K + κ * (ev φ) Q ≤ 6 * κ -/ constructor <;> nlinarith
    have : ev φ (K * A) = ev φ ((ev φ (K + κ • Q) • 1 + ∑ a, (2 * ε * ev φ (mag L a)) • (mag L a - ev φ (mag L a) • 1) - κ • Q) * A) := by
      have := h2 A; simp only [sub_mul, add_mul, map_add, map_sub] at this ⊢; /-> this : (ev φ) (K * A) + (ev φ) (κ • Q * A) - (ev φ) (((ev φ) K + (ev φ) (κ • Q)) • 1 * A) - (ev φ) ((∑ a, (2 * ε * (ev φ) (mag L a)) • (mag L a - (ev φ) (mag L a) • 1)) * A) = 0  ⊢ (ev φ) (K * A) = (ev φ) (((ev φ) K + (ev φ) (κ • Q)) • 1 * A) + (ev φ) ((∑ a, …) * A) - (ev φ) (κ • Q * A) -/ linarith
    rw [← hK, this]
    --> ⊢ |(ev φ) (((ev φ) (K + κ • Q) • 1 + ∑ a, (2 * ε * (ev φ) (mag L a)) • (mag L a - (ev φ) (mag L a) • 1) - κ • Q) * A)| ≤ 21 * κ * ‖A‖
    refine (ev_le hφ _).trans (norm_mul_le_of_le ?_ le_rfl)
    --> ⊢ ‖(ev φ) (K + κ • Q) • 1 + ∑ a, (2 * ε * (ev φ) (mag L a)) • (mag L a - (ev φ) (mag L a) • 1) - κ • Q‖ ≤ 21 * κ
    grw [norm_sub_le, norm_add_le, norm_comb _ Xn, u3, norm_smul, norm_smul, Qn, norm_one, Real.norm_eq_abs, e, Real.norm_of_nonneg hκ.le]; /-> ⊢ 6 * κ * 1 + 6 * κ * 2 + κ * (3 * (1 * 1)) ≤ 21 * κ -/ linarith
  --> a : Fin 3;  A : Operator (Site L)
  --> ⊢ |(ev φ) ((mag L a - (√(∑ a, (ev φ) (mag L a) ^ 2) * n a) • 1) * A)| ≤ 21 * κ * ‖A‖
  · have e1 : ‖ad (mag L a) (ad (mag L a) K)‖ ≤ (6 * ∑ d, |Jd d|) * δ := by
      rw [hK, map_sub, map_smul, show ad (mag L a) 1 = 0 by simp [ad_eq], smul_zero, sub_zero]
      --> ⊢ ‖(ad (mag L a)) ((ad (mag L a)) (hamiltonian L))‖ ≤ (6 * ∑ d, |Jd d|) * δ
      simp only [ham_sig, cpl_sum]; simp only [map_smul, map_sum]
      --> ⊢ ‖(1 / 8) • ∑ x, ∑ x_1, Jd x_1 • ∑ x_2, (ad (mag L a)) ((ad (mag L a)) (sig x x_2 * sig (x + stp x_1) x_2))‖ ≤ (6 * ∑ d, |Jd d|) * δ
      grw [norm_smul, norm_sum_le_of_le _ fun x _ => norm_comb _ fun d => norm_three fun c => (s1 a x c).mul (s1 a _ c)]
      --> ⊢ ‖1 / 8‖ * ∑ b, (∑ i, |Jd i|) * (3 * (16 * δ ^ 2)) ≤ (6 * ∑ d, |Jd d|) * δ
      simp only [sum_const, card_univ, nsmul_eq_mul, card_site, hδ]; apply le_of_eq; norm_num; field_simp; /-> ⊢ (∑ i, |Jd i|) * 3 * 16 = (8 * ∑ i, |Jd i|) * 6 -/ ring
    have e2 : ‖ad (mag L a) (ad (mag L a) (K + κ • Q - ∑ b, (2 * ε * ev φ (mag L b)) • mag L b))‖ ≤ C * δ := by
      simp only [map_add, map_sub, map_smul, map_sum, Q]
      --> ⊢ ‖(ad (mag L a)) ((ad (mag L a)) K) + κ • ∑ x, (ad (mag L a)) ((ad (mag L a)) (mag L x * mag L x)) - ∑ x, (2 * ε * (ev φ) (mag L x)) • (ad (mag L a)) ((ad (mag L a)) (mag L x))‖ ≤ C * δ
      grw [norm_sub_le, norm_add_le, e1, norm_comb _ fun c => (s2 a c).2.2, u3, norm_smul, norm_three fun c => (s2 a c).mul (s2 a c), Real.norm_of_nonneg hκ.le]
      --> ⊢ (6 * ∑ d, |Jd d|) * δ + κ * (3 * (16 * δ ^ 2)) + 6 * κ * (4 * δ ^ 2) ≤ C * δ
      simp only [C]; /-> ⊢ (6 * ∑ d, |Jd d|) * δ + κ * (3 * (16 * δ ^ 2)) + 6 * κ * (4 * δ ^ 2) ≤ (6 * ∑ d, |Jd d| + 72 * κ) * δ -/ nlinarith [mul_pos hκ δ0]
    rw [n2]
    --> ⊢ |(ev φ) ((mag L a - (ev φ) (mag L a) • 1) * A)| ≤ 21 * κ * ‖A‖
    have h3 := h3 a; have sX := sX a; have Xn := Xn a
    --> h3 : have X := mag L a - (ev φ) (mag L a) • 1; 8 * ε * (ev φ) (X * X) ^ 2 ≤ (1 + (ev φ) (X * X)) * ‖(ad (mag L a)) ((ad (mag L a)) (K + κ • Q - ∑ b, (2 * ε * (ev φ) (mag L b)) • mag L b))‖
    --> sX : star (mag L a - (ev φ) (mag L a) • 1) = mag L a - (ev φ) (mag L a) • 1
    --> Xn : ‖mag L a - (ev φ) (mag L a) • 1‖ ≤ 2
    simp only at h3
    --> h3 : 8 * ε * (ev φ) ((mag L a - (ev φ) (mag L a) • 1) * (mag L a - (ev φ) (mag L a) • 1)) ^ 2 ≤ (1 + (ev φ) ((mag L a - (ev φ) (mag L a) • 1) * (mag L a - (ev φ) (mag L a) • 1))) * …
    generalize mag L a - ev φ (mag L a) • 1 = X at h3 sX Xn
    --> X : Operator (Site L);  h3 : 8 * ε * (ev φ) (X * X) ^ 2 ≤ (1 + (ev φ) (X * X)) * …;  sX : star X = X
    --> Xn : ‖X‖ ≤ 2  ⊢ |(ev φ) (X * A)| ≤ 21 * κ * ‖A‖
    have V0 := ev_pos φ X; have V1 := ev_sq_le hφ X; rw [sX] at V0 V1
    --> V0 : 0 ≤ (ev φ) (X * X);  V1 : (ev φ) (X * X) ≤ ‖X‖ ^ 2
    have V2 : 1 + ev φ (X * X) ≤ 5 := by nlinarith only [V1, Xn, norm_nonneg X]
    have V3 : ev φ (X * X) ≤ κ ^ 2 := by
      have := h3.trans (mul_le_mul V2 e2 (norm_nonneg _) (by norm_num))
      --> this : 8 * ε * (ev φ) (X * X) ^ 2 ≤ 5 * (C * δ)
      refine le_of_sq_le_sq (le_of_mul_le_mul_left ?_ hε) (by positivity); /-> ⊢ ε * (ev φ) (X * X) ^ 2 ≤ ε * (κ ^ 2) ^ 2 -/ linarith
    have s := ev_star φ (X * A); rw [star_mul, sX] at s
    --> s : (ev φ) (star A * X) = (ev φ) (X * A)
    have := discrim_le_zero (a := ‖A‖ ^ 2) (b := 2 * ev φ (X * A)) (c := κ ^ 2) fun t => by
      --> t : ℝ  ⊢ 0 ≤ ‖A‖ ^ 2 * (t * t) + 2 * (ev φ) (X * A) * t + κ ^ 2
      have := ev_pos φ (X + t • A)
      --> this : 0 ≤ (ev φ) (star (X + t • A) * (X + t • A))
      simp [add_mul, mul_add, s, sX] at this; /-> this : 0 ≤ (ev φ) (X * X) + t * (ev φ) (X * A) + (t * (ev φ) (X * A) + t * (t * (ev φ) (star A * A))) -/ nlinarith only [this, V3, ev_sq_le hφ A, mul_self_nonneg t]
    --> this : discrim (‖A‖ ^ 2) (2 * (ev φ) (X * A)) (κ ^ 2) ≤ 0
    refine abs_le_of_sq_le_sq ?_ (by positivity)
    --> ⊢ (ev φ) (X * A) ^ 2 ≤ (21 * κ * ‖A‖) ^ 2
    unfold discrim at this; /-> this : (2 * (ev φ) (X * A)) ^ 2 - 4 * ‖A‖ ^ 2 * κ ^ 2 ≤ 0 -/ linarith [sq_nonneg (κ * ‖A‖)]
end Neel
end

/-! ## The infinite-volume state -/
noncomputable section
namespace Neel
set_option maxHeartbeats 800000
open Finset Filter Topology
open scoped Matrix.Norms.L2Operator
def par (x : Z3) : ℝ := sgn2 ((x.1 + x.2.1 + x.2.2 : ℤ) : ZMod 2)
lemma par_eq {L : ℕ} [NeZero L] (hL : 2 ∣ L) (x : Z3) : sublattice (toSite L x) = par x := by
  simp only [sub_eq hL, par, toSite, map_add, map_intCast, Int.cast_add]

/-- All that the certificate uses of a symmetric infinite-volume ground state `ω` with order parameter `v • n`. -/
structure GS (A : Type) [Ring A] [StarRing A] [Algebra ℂ A] (G : Z3 → ℝ) (E v : ℝ) where
  σ : Z3 → Fin 3 → A
  n : Fin 3 → A
  H : A
  ω : A →+ ℝ
  Bd : Subalgebra ℂ A
  U : Submonoid A
  Sc : AddSubgroup A
  σ_star : ∀ x a, star (σ x a) = σ x a
  σ_sq : ∀ x a, σ x a * σ x a = 1
  σ_mul : ∀ x a, σ x a * σ x (a + 1) = Complex.I • σ x (a + 2)
  σ_comm : ∀ x y a b, Within 100 x → Within 100 y → x ≠ y → Commute (σ x a) (σ y b)
  n_star : ∀ a, star (n a) = n a
  n_comm : ∀ a b, Commute (n a) b
  n_unit : ∑ a, n a * n a = 1
  H_star : star H = H
  H_σ : ∀ x a, H * σ x a - σ x a * H =
    ∑ d, (Jd d / 2 * Complex.I) • (σ x (a + 1) * σ (x + stp d) (a + 2) - σ x (a + 2) * σ (x + stp d) (a + 1))
  σ_bd : ∀ x a, σ x a ∈ Bd
  n_bd : ∀ a, n a ∈ Bd
  one_sc : 1 ∈ Sc
  n_sc : ∀ a, n a ∈ Sc
  ω_smul : ∀ (r : ℝ) a, ω ((r : ℂ) • a) = r * ω a
  ω_one : ω 1 = 1
  ω_star : ∀ a, ω (star a) = ω a
  ω_pos : ∀ a ∈ Bd, 0 ≤ ω (star a * a)
  ω_le : ∀ a ∈ U, |ω a| ≤ 1
  dot_U : ∀ x y, (1 / 3 : ℂ) • ∑ a, σ x a * σ y a ∈ U
  unit_U : ∀ a, star a * a = 1 → a ∈ U
  sym : ∀ g t, ∃ α : A →⋆ₐ[ℂ] A, (∀ a, ω (α a) = ω a) ∧ α H = H ∧ (∀ x a, α (σ x a) = σ (pnt g x + t) a) ∧ ∀ a, α (n a) = (par t : ℂ) • n a
  order : ω (∑ a, σ 0 a * n a) = v
  energy : ∑ d, Jd d / 8 * ω (∑ a, σ 0 a * σ (stp d) a) ≤ E
  ir : ∀ e : Fin 3 → A, (∀ b, e b ∈ Sc) → ∀ (ι : Type) [Fintype ι] (x : ι → Z3) (f : ι → ℝ), (∀ p, Within 7 (x p)) → ∀ O ∈ Bd, H * O - O * H ∈ Bd →
    0 ≤ ω (star (H * O - O * H) * O) + 2 * ω ((∑ p, (f p : ℂ) • ∑ b, e b * ((par (x p) : ℂ) • σ (x p) b - (v : ℂ) • n b)) * O) +
      (2 * ∑ p, ∑ q, f p * f q * G (x p - x q)) * ω (∑ b, e b * e b)

section Finite
variable {L : ℕ} [NeZero L]
@[ext] structure Sym (L : ℕ) [NeZero L] where
  π : Equiv.Perm (Site L)
  ok : (∀ x y, cpl (π x) (π y) = cpl x y) ∧ ∀ x, sublattice (π x) = sublattice (π 0) * sublattice x
instance : Fintype (Sym L) := @Fintype.ofFinite _ (Finite.of_injective Sym.π fun _ _ => Sym.ext)
lemma sub_zero' : sublattice (0 : Site L) = 1 := by simp [sublattice]
instance : Nonempty (Sym L) := ⟨1, by simp [sub_zero']⟩
def move (hL : 2 ∣ L) (g : Bool × Bool × Bool × Bool) (t : Site L) (π : Sym L) : Sym L :=
  ⟨(Equiv.ofBijective (fun x => pnt g x + t) (Finite.injective_iff_bijective.1 fun x y h => by
    --> ⊢ x = y
    rcases g with ⟨_ | _, _ | _, _ | _, _ | _⟩ <;> simp_all [pnt, flp, Prod.ext_iff])).trans π.1,
    fun x y => (π.2.1 _ _).trans (cpl_pnt _ _ _ _), fun x => by
      --> ⊢ sublattice (((Equiv.ofBijective (fun x => pnt g x + t) ⋯).trans π.π) x) = sublattice (((Equiv.ofBijective (fun x => pnt g x + t) ⋯).trans π.π) 0) * sublattice x
      change sublattice (π.1 (pnt g x + t)) = sublattice (π.1 (pnt g 0 + t)) * _
      --> ⊢ sublattice (π.π (pnt g x + t)) = sublattice (π.π (pnt g 0 + t)) * sublattice x
      simp only [π.2.2 (_ + t), sub_add' hL, sub_pnt hL, sub_zero']; /-> ⊢ sublattice (π.π 0) * (sublattice x * sublattice t) = sublattice (π.π 0) * (1 * sublattice t) * sublattice x -/ ring⟩
lemma move_apply (hL : 2 ∣ L) (g t π x) : (move hL g t π).1 x = π.1 (pnt g x + t) := rfl
def avg (F : Sym L → ℝ) : ℝ := (∑ π, F π) / Fintype.card (Sym L)
lemma avg_const (c : ℝ) : avg (fun _ : Sym L => c) = c := by simp [avg]
lemma avg_mono {F G : Sym L → ℝ} (h : ∀ π, F π ≤ G π) : avg F ≤ avg G := by unfold avg; gcongr; /-> π : Sym L;  a✝ : π ∈ univ  ⊢ F π ≤ G π -/ exact h _
lemma avg_abs {F : Sym L → ℝ} {c} (h : ∀ π, |F π| ≤ c) : |avg F| ≤ c :=
  abs_le.2 ⟨(avg_const _).ge.trans (avg_mono fun π => (abs_le.1 (h π)).1), (avg_mono fun π => (abs_le.1 (h π)).2).trans (avg_const _).le⟩
lemma avg_move (hL : 2 ∣ L) (g t) (F : Sym L → ℝ) : avg (fun π => F (move hL g t π)) = avg F := by
  unfold avg; congr 1
  --> ⊢ ∑ π, (fun π => F (move hL g t π)) π = ∑ π, F π
  refine Function.Bijective.sum_comp (Finite.injective_iff_bijective.1 fun a b h => Sym.ext ?_) F
  --> a b : Sym L;  h : move hL g t a = move hL g t b  ⊢ a.π = b.π
  exact mul_right_cancel (G := Equiv.Perm (Site L)) (congrArg Sym.π h)
lemma avg_site (hL : 2 ∣ L) (F : Site L → ℝ) : avg (fun π : Sym L => F (π.1 0)) = (∑ x, F x) / L ^ 3 := by
  have := sum_congr rfl fun t (_ : t ∈ univ) => avg_move hL (false, false, false, false) t fun π => F (π.1 0)
  --> this : (∑ t, avg fun π => F ((move hL (false, false, false, false) t π).π 0)) = ∑ t, avg fun π => F (π.π 0)
  rw [sum_const, card_univ, nsmul_eq_mul, card_site] at this
  --> this : (∑ t, avg fun π => F ((move hL (false, false, false, false) t π).π 0)) = ↑L ^ 3 * avg fun π => F (π.π 0)
  rw [eq_div_iff (pow_pos L_pos 3).ne', mul_comm, ← this, ← avg_const (L := L) (∑ x, F x)]
  --> ⊢ (∑ t, avg fun π => F ((move hL (false, false, false, false) t π).π 0)) = avg fun x => ∑ x, F x
  simp only [avg, ← sum_div, move_apply]; rw [sum_comm]; congr! 2 with π
  --> π : Sym L;  a✝ : π ∈ univ  ⊢ ∑ x, F (π.π (pnt (false, false, false, false) 0 + x)) = ∑ x, F x
  rw [← Equiv.sum_comp π.1 F]; congr! 3; /-> x✝ : Site L;  a✝ : x✝ ∈ univ  ⊢ pnt (false, false, false, false) 0 + x✝ = x✝ -/ exact zero_add _
lemma ham_ad (hL : 2 ∣ L) (x : Site L) (a) : ad (hamiltonian L) (sig x a) =
    ∑ y, cpl x y • (Complex.I / 2) • (sig x (a + 1) * sig y (a + 2) - sig x (a + 2) * sig y (a + 1)) := by
  have c0 : cpl x x = 0 := by
    by_contra h; obtain ⟨d, h⟩ := cpl_step h
    --> h✝ : ¬cpl x x = 0;  d : Fin 6;  h : x = x + stp d  ⊢ False
    have := congrArg sublattice h; rw [sub_add' hL, sub_stp hL] at this; /-> this : sublattice x = sublattice x * -1 -/ nlinarith [sub_sq' x]
  let T (y) := (2 * Complex.I) • (sig x (a + 1) * sig y (a + 2) - sig x (a + 2) * sig y (a + 1))
  have cm {y} (h : y ≠ x) (b c) : sig y b * sig x c = sig x c * sig y b := onSite_comm _ _ h
  have k {y} (h : y ≠ x) : (∑ b, sig x b * sig y b) * sig x a - sig x a * ∑ b, sig x b * sig y b = T y := by
    have r (a) : sig x (a + 1) * sig x a = -Complex.I • sig x (a + 2) := by simpa using congrArg star (sig_mul x a)
    have p := sig_mul x (a + 2); have q := r (a + 2)
    --> p : sig x (a + 2) * sig x (a + 2 + 1) = Complex.I • sig x (a + 2 + 2)
    --> q : sig x (a + 2 + 1) * sig x (a + 2) = -Complex.I • sig x (a + 2 + 2)
    rw [show a + 2 + 1 = a by fin_cases a <;> rfl, show a + 2 + 2 = a + 1 by fin_cases a <;> rfl] at p q
    --> p : sig x (a + 2) * sig x a = Complex.I • sig x (a + 1)
    --> q : sig x a * sig x (a + 2) = -Complex.I • sig x (a + 1)
    rw [← Equiv.sum_comp (Equiv.addLeft a), Fin.sum_univ_three]
    --> ⊢ (sig x ((Equiv.addLeft a) 0) * sig y ((Equiv.addLeft a) 0) + sig x ((Equiv.addLeft a) 1) * sig y ((Equiv.addLeft a) 1) + sig x ((Equiv.addLeft a) 2) * sig y ((Equiv.addLeft a) 2)) * sig x a - sig x a * (sig x ((Equiv.addLeft a) 0) * sig y ((Equiv.addLeft a) 0) + sig x ((Equiv.addLeft a) 1) * sig y ((Equiv.addLeft a) 1) + sig x ((Equiv.addLeft a) 2) * sig y ((Equiv.addLeft a) 2)) = T y
    simp only [Equiv.coe_addLeft, add_zero, add_mul, mul_add, mul_assoc, cm h]
    --> ⊢ sig x a * (sig x a * sig y a) + sig x (a + 1) * (sig x a * sig y (a + 1)) + sig x (a + 2) * (sig x a * sig y (a + 2)) - (sig x a * (sig x a * sig y a) + sig x a * (sig x (a + 1) * sig y (a + 1)) + sig x a * (sig x (a + 2) * sig y (a + 2))) = T y
    simp only [← mul_assoc, p, q, r, sig_mul, smul_mul_assoc, T]; /-> ⊢ sig x a * sig x a * sig y a + -Complex.I • (sig x (a + 2) * sig y (a + 1)) + Complex.I • (sig x (a + 1) * sig y (a + 2)) - (sig x a * sig x a * sig y a + Complex.I • (sig x (a + 2) * sig y (a + 1)) + -Complex.I • (sig x (a + 1) * sig y (a + 2))) = (2 * Complex.I) • (sig x (a + 1) * sig y (a + 2) - sig x (a + 2) * sig y (a + 1)) -/ module
  have (z y : Site L) : cpl z y • ((∑ b, sig z b * sig y b) * sig x a - sig x a * ∑ b, sig z b * sig y b) =
      (if z = x then cpl x y • T y else 0) + if y = x then cpl x z • T z else 0 := by
    by_cases hz : z = x <;> by_cases hy : y = x
    --> hz : z = x;  hy : y = x
    · simp [hz, hy, c0]
    --> hz : z = x;  hy : ¬y = x
    · rw [hz, k hy]; /-> ⊢ cpl x y • T y = (if x = x then cpl x y • T y else 0) + if y = x then cpl x x • T x else 0 -/ simp [hy]
    --> hz : ¬z = x;  hy : y = x
    · simp only [hy, cm hz, k hz]; /-> ⊢ cpl z x • T z = (if z = x then cpl x x • T y else 0) + if True then cpl x z • T z else 0 -/ simp [hz, cpl_symm]
    --> hz : ¬z = x;  hy : ¬y = x
    · rw [(Commute.sum_left _ _ _ fun b _ => Commute.mul_left (cm hz b a) (cm hy b a)).eq]; /-> ⊢ cpl z y • (sig x a * ∑ i, sig z i * sig y i - sig x a * ∑ b, sig z b * sig y b) = … -/ simp [hz, hy]
  rw [ad_eq, ham_sig, smul_mul_assoc, mul_smul_comm, ← smul_sub]
  --> ⊢ (1 / 8) • ((∑ x, ∑ y, cpl x y • ∑ a, sig x a * sig y a) * sig x a - sig x a * ∑ x, ∑ y, cpl x y • ∑ a, sig x a * sig y a) = …
  simp only [sum_mul (univ : Finset (Site L)), mul_sum (univ : Finset (Site L)), ← sum_sub_distrib, smul_mul_assoc, mul_smul_comm, ← smul_sub, this]
  --> ⊢ (1 / 8) • ∑ x_1, ∑ x_2, ((if x_1 = x then cpl x x_2 • T x_2 else 0) + if x_2 = x then cpl x x_1 • T x_1 else 0) = …
  simp only [sum_add_distrib, sum_ite_irrel, sum_const_zero, sum_ite_eq', mem_univ, if_true]
  --> ⊢ (1 / 8) • (∑ x_1, cpl x x_1 • T x_1 + ∑ x_1, cpl x x_1 • T x_1) = …
  rw [← sum_add_distrib, smul_sum]; refine sum_congr rfl fun y _ => ?_
  --> y : Site L;  x✝ : y ∈ univ  ⊢ (1 / 8) • (cpl x y • T y + cpl x y • T y) = …
  simp only [T, ← Complex.coe_smul]; push_cast; /-> ⊢ (1 / 8) • (↑(cpl x y) • (2 * Complex.I) • … + ↑(cpl x y) • (2 * Complex.I) • (sig x (a + 1) * sig y (a + 2) - sig x (a + 2) * sig y (a + 1))) = ↑(cpl x y) • (Complex.I / 2) • (sig x (a + 1) * sig y (a + 2) - sig x (a + 2) * sig y (a + 1)) -/ module

lemma ir_finite {E v0 η : ℝ} (S : Approx L E v0 (η ^ 4)) (hη : 0 < η) (F O : Operator (Site L)) (sF : star F = F) (g : ℝ)
    (h : ∀ t : ℝ, Pos (hamiltonian L - ev S.ψ (hamiltonian L) • 1 + t • F + (t ^ 2 * g) • 1)) :
    -(η ^ 2 + (η ^ 4 + η ^ 2 * |g|) * ‖O‖ ^ 2) ≤ ev S.φ (star (ad (hamiltonian L) O) * O) + 2 * ev S.φ (F * O) + g := by
  have h1 := second sF h S.unit O η
  --> h1 : 0 ≤ (ev S.φ) (hamiltonian L - (ev S.ψ) (hamiltonian L) • 1) + η ^ 2 * ((ev S.φ) (star O * (hamiltonian L - (ev S.ψ) (hamiltonian L) • 1) * O) + 2 * (ev S.φ) (F * O) + g * (1 + η ^ 2 * (ev S.φ) (star O * O)))
  have h2 := (abs_le.1 (S.low 1)).2
  --> h2 : (ev S.φ) ((hamiltonian L - (ev S.ψ) (hamiltonian L) • 1) * 1) ≤ η ^ 4 * ‖1‖
  have h3 := (abs_le.1 (S.low (star O * O))).2
  --> h3 : (ev S.φ) ((hamiltonian L - (ev S.ψ) (hamiltonian L) • 1) * (star O * O)) ≤ η ^ 4 * ‖star O * O‖
  rw [CStarRing.norm_star_mul_self] at h3; rw [mul_one, norm_one] at h2
  --> h2 : (ev S.φ) (hamiltonian L - (ev S.ψ) (hamiltonian L) • 1) ≤ η ^ 4 * 1
  --> h3 : (ev S.φ) ((hamiltonian L - (ev S.ψ) (hamiltonian L) • 1) * (star O * O)) ≤ η ^ 4 * (‖O‖ * ‖O‖)
  have h4 : g * ev S.φ (star O * O) ≤ |g| * ‖O‖ ^ 2 := mul_le_mul (le_abs_self _) (ev_sq_le S.unit O) (ev_pos _ _) (abs_nonneg _)
  have : star (ad (hamiltonian L) O) * O = star O * (hamiltonian L - ev S.ψ (hamiltonian L) • 1) * O - (hamiltonian L - ev S.ψ (hamiltonian L) • 1) * (star O * O) := by
    simp [ad_eq, ham_star, sub_mul, mul_sub, mul_assoc]
  rw [this, map_sub]
  --> ⊢ … ≤ (ev S.φ) (star O * (hamiltonian L - (ev S.ψ) (hamiltonian L) • 1) * O) - (ev S.φ) ((hamiltonian L - (ev S.ψ) (hamiltonian L) • 1) * (star O * O)) + 2 * (ev S.φ) (F * O) + g
  refine le_of_mul_le_mul_left ?_ (pow_pos hη 2); /-> ⊢ η ^ 2 * … ≤ η ^ 2 * (… + g) -/ linarith [mul_le_mul_of_nonneg_left h3 (pow_pos hη 2).le, mul_le_mul_of_nonneg_left h4 (pow_pos hη 4).le]
end Finite

lemma exists_lim : ∃ Λ : (ℕ → ℝ) →ₗ[ℝ] ℝ, ∀ f c, Tendsto f (hyperfilter ℕ) (𝓝 c) → Λ f = c := by
  let p : Submodule ℝ (ℕ → ℝ) :=
    { carrier := {f | ∃ c, Tendsto f (hyperfilter ℕ) (𝓝 c)}
      add_mem' := fun ⟨_, a⟩ ⟨_, b⟩ => ⟨_, a.add b⟩
      zero_mem' := ⟨_, tendsto_const_nhds⟩
      smul_mem' := fun r _ ⟨_, a⟩ => ⟨_, a.const_mul r⟩ }
  have s (f : p) := Exists.choose_spec f.2
  --> s : ∀ (f : ↥p), Tendsto (↑f) (↑(hyperfilter ℕ)) (𝓝 (Exists.choose ⋯))
  obtain ⟨Λ, h⟩ := LinearMap.exists_extend (p := p)
    { toFun f := Exists.choose f.2
      map_add' f g := tendsto_nhds_unique (s (f + g)) ((s f).add (s g))
      map_smul' r f := tendsto_nhds_unique (s (r • f)) ((s f).const_mul r) }
  --> Λ : (ℕ → ℝ) →ₗ[ℝ] ℝ
  --> h : Λ ∘ₗ p.subtype = { toFun := fun f => Exists.choose ⋯, map_add' := ⋯, map_smul' := ⋯ }
  exact ⟨Λ, fun f c hf => (LinearMap.congr_fun h ⟨f, c, hf⟩).trans (tendsto_nhds_unique (s ⟨f, c, hf⟩) hf)⟩
lemma ultra_lim {f : ℕ → ℝ} {a b} (h : ∀ k, f k ∈ Set.Icc a b) : ∃ c ∈ Set.Icc a b, Tendsto f (hyperfilter ℕ) (𝓝 c) :=
  isCompact_Icc.ultrafilter_le_nhds ((hyperfilter ℕ).map f) (le_principal_iff.2 (Filter.Eventually.of_forall (f := (hyperfilter ℕ : Filter ℕ)) h))

theorem limit_state {G : Z3 → ℝ} {E v0 : ℝ} (L : ℕ → ℕ) [∀ k, NeZero (L k)] (h2 : ∀ k, 2 ∣ L k) (hL : ∀ k, 200 < L k) (hG : ∀ k, GreenAt G (L k))
    (η : ℕ → ℝ) (η0 : ∀ k, 0 < η k) (η1 : Tendsto η (hyperfilter ℕ) (𝓝 0)) (S : ∀ k, Approx (L k) E v0 (η k ^ 4)) :
    ∃ v ∈ Set.Icc 0 v0, Nonempty (GS (∀ k, Sym (L k) → Operator (Site (L k))) G E v) := by
  obtain ⟨v, hv, vt⟩ := ultra_lim fun k => (S k).v_mem
  --> v : ℝ;  hv : v ∈ Set.Icc 0 v0;  vt : Tendsto (fun k => (S k).v) (↑(hyperfilter ℕ)) (𝓝 v)
  obtain ⟨Λ, hΛ⟩ := exists_lim
  --> Λ : (ℕ → ℝ) →ₗ[ℝ] ℝ;  hΛ : ∀ (f : ℕ → ℝ) (c : ℝ), Tendsto f (↑(hyperfilter ℕ)) (𝓝 c) → Λ f = c
  let A := ∀ k, Sym (L k) → Operator (Site (L k))
  let sq (a : A) (k) := avg fun π => ev (S k).φ (a k π)
  let ω : A →+ ℝ := .mk' (fun a => Λ (sq a)) fun a b => by
    --> a b : A  ⊢ Λ (sq (a + b)) = Λ (sq a) + Λ (sq b)
    rw [← map_add]; congr 1; ext k; /-> k : ℕ  ⊢ sq (a + b) k = (sq a + sq b) k -/ simp [sq, avg, A, sum_add_distrib, add_div]
  have ωs (r : ℝ) (a : A) : ω ((r : ℂ) • a) = r * ω a := by
    refine Eq.trans (congrArg Λ ?_) (Λ.map_smul r (sq a)); ext k; /-> k : ℕ  ⊢ sq (↑r • a) k = (r • sq a) k -/ simp [sq, avg, A, ← mul_sum, mul_div_assoc]
  let Bd : Subalgebra ℂ A :=
    { carrier := {a | ∃ c, ∀ k π, ‖a k π‖ ≤ c}
      mul_mem' := fun ⟨_, a⟩ ⟨_, b⟩ => ⟨_, fun k π => norm_mul_le_of_le (a k π) (b k π)⟩
      add_mem' := fun ⟨_, a⟩ ⟨_, b⟩ => ⟨_, fun k π => norm_add_le_of_le (a k π) (b k π)⟩
      algebraMap_mem' := fun r => ⟨‖r‖, fun k π => (norm_algebraMap' _ r).le⟩ }
  have lim {a : A} {c} (h : ∀ k π, ‖a k π‖ ≤ c) : |ω a| ≤ c ∧ Tendsto (sq a) (hyperfilter ℕ) (𝓝 (ω a)) := by
    obtain ⟨d, h1, h2⟩ := ultra_lim (f := sq a) fun k => abs_le.1 (avg_abs fun π => (ev_le (S k).unit _).trans (h k π))
    --> d : ℝ;  h1 : d ∈ Set.Icc (-c) c;  h2 : Tendsto (sq a) (↑(hyperfilter ℕ)) (𝓝 d)
    rw [show ω a = d from hΛ _ _ h2]; /-> ⊢ |d| ≤ c ∧ Tendsto (sq a) (↑(hyperfilter ℕ)) (𝓝 d) -/ exact ⟨abs_le.2 h1, h2⟩
  have pos {a : A} (h : a ∈ Bd) {r : ℕ → ℝ} (hr : Tendsto r (hyperfilter ℕ) (𝓝 0)) (l : ∀ k π, r k ≤ ev (S k).φ (a k π)) : 0 ≤ ω a :=
    le_of_tendsto_of_tendsto' hr (lim h.choose_spec).2 fun k => (avg_const _).ge.trans (avg_mono (l k))
  let sc (r : ∀ k, Sym (L k) → ℝ) : A := fun k π => r k π • 1
  let Sc : AddSubgroup A :=
    { carrier := {a | a ∈ Bd ∧ ∃ r, a = sc r}
      add_mem' := by rintro _ _ ⟨a, r, rfl⟩ ⟨b, s, rfl⟩; /-> r : (k : ℕ) → Sym (L k) → ℝ;  a : sc r ∈ Bd;  s : (k : ℕ) → Sym (L k) → ℝ;  b : sc s ∈ Bd  ⊢ sc r + sc s ∈ {a | a ∈ Bd ∧ ∃ r, a = sc r} -/ exact ⟨add_mem a b, r + s, funext₂ fun k π => (add_smul _ _ _).symm⟩
      zero_mem' := ⟨zero_mem _, 0, funext₂ fun k π => (zero_smul _ _).symm⟩
      neg_mem' := by rintro _ ⟨a, r, rfl⟩; exact ⟨neg_mem a, -r, funext₂ fun k π => (neg_smul _ _).symm⟩ }
  let σ (x a) : A := fun k π => sig (π.1 (toSite _ x)) a
  let n (a) : A := sc fun k π => sublattice (π.1 0) * (S k).n a
  have n1 (k a) : |(S k).n a| ≤ 1 := (sq_le_one_iff_abs_le_one _).1
    ((single_le_sum (f := fun a => (S k).n a ^ 2) (fun _ _ => sq_nonneg _) (mem_univ a)).trans_eq (S k).n_unit)
  have σb (x a) : σ x a ∈ Bd := ⟨1, fun k π => (sig_norm _ _).le⟩
  have nb (a) : n a ∈ Bd := ⟨1, fun k π => by simpa [n, sc, norm_smul, sub_abs] using n1 k a⟩
  have z (k) : toSite (L k) 0 = 0 := by simp [toSite]
  have sharp (k a) (O) : |ev (S k).φ (mag _ a * O) - v * (S k).n a * ev (S k).φ O| ≤ (η k ^ 4 + |(S k).v - v|) * ‖O‖ := by
    have h := (S k).sharp a O
    --> h : |(ev (S k).φ) ((mag (L k) a - ((S k).v * (S k).n a) • 1) * O)| ≤ η k ^ 4 * ‖O‖
    simp only [sub_mul, map_sub, smul_mul_assoc, one_mul, map_smul, smul_eq_mul] at h
    --> h : |(ev (S k).φ) (mag (L k) a * O) - (S k).v * (S k).n a * (ev (S k).φ) O| ≤ η k ^ 4 * ‖O‖
    grw [abs_sub_le _ ((S k).v * (S k).n a * ev (S k).φ O), h, ← sub_mul, ← sub_mul, abs_mul, abs_mul, n1, ev_le (S k).unit]; /-> ⊢ η k ^ 4 * ‖O‖ + |(S k).v - v| * 1 * ‖O‖ ≤ (η k ^ 4 + |(S k).v - v|) * ‖O‖ -/ linarith
  --> sharp : ∀ (k : ℕ) (a : Fin 3) (O : Matrix (Site (L k) → Sp) (Site (L k) → Sp) ℂ), |(ev (S k).φ) (mag (L k) a * O) - v * (S k).n a * (ev (S k).φ) O| ≤ (η k ^ 4 + |(S k).v - v|) * ‖O‖
  have δt : Tendsto (fun k => η k ^ 4 + |(S k).v - v|) (hyperfilter ℕ) (𝓝 0) := by simpa using (η1.pow 4).add (vt.sub_const v).abs
  have nbr {M : Type} [AddCommGroup M] [Module ℝ M] (k) (π : Sym (L k)) (x) (F : _ → M) :
      ∑ y, cpl (π.1 (toSite _ x)) y • F y = ∑ d, Jd d • F (π.1 (toSite _ (x + stp d))) := by
    rw [← Equiv.sum_comp π.1]; /-> ⊢ ∑ i, cpl (π.π (toSite (L k) x)) (π.π i) • F (π.π i) = ∑ d, Jd d • F (π.π (toSite (L k) (x + stp d))) -/ simp only [π.2.1, cpl_sum, toSite_add, toSite_stp]
  --> nbr : ∀ {M : Type} [inst : AddCommGroup M] [inst_1 : Module ℝ M] (k : ℕ) (π : Sym (L k)) (x : Z3) (F : Site (L k) → M), ∑ y, cpl (π.π (toSite (L k) x)) y • F y = ∑ d, Jd d • F (π.π (toSite (L k) (x + stp d)))
  refine ⟨v, hv, ⟨{
    σ, n, ω, Bd, Sc, H := fun k _ => hamiltonian (L k)
    U := ⟨⟨{a | ∀ k π, ‖a k π‖ ≤ 1}, fun a b k π => (norm_mul_le_of_le (a k π) (b k π)).trans_eq (mul_one _)⟩, fun k π => norm_one.le⟩
    σ_star := fun x a => funext₂ fun k π => sig_star _ _
    σ_sq := fun x a => funext₂ fun k π => sig_sq _ _
    σ_mul := fun x a => funext₂ fun k π => sig_mul _ _
    σ_comm := fun x y a b hx hy h => funext₂ fun k π => onSite_comm _ _ fun e => h (toSite_inj (by have := hL k; omega) hx hy (π.1.injective e))
    n_star := fun a => funext₂ fun k π => by simp [n, sc]
    n_comm := fun a b => funext₂ fun k π => by simp [n, sc]
    n_unit := funext₂ fun k π => by
      --> k : ℕ;  π : Sym (L k)  ⊢ (∑ a, n a * n a) k π = 1 k π
      simp only [n, sc, Finset.sum_apply, Pi.mul_apply, smul_mul_smul, mul_one, ← sum_smul, mul_mul_mul_comm (sublattice _), sub_sq', one_mul]
      --> ⊢ (∑ i, sublattice (π.π 0) * (S k).n i * (sublattice (π.π 0) * (S k).n i)) • 1 = 1 k π
      simp [← pow_two, mul_pow, show sublattice (π.1 0) ^ 2 = 1 by rw [pow_two, sub_sq'], (S k).n_unit]
    H_star := funext₂ fun k π => ham_star
    H_σ := fun x a => funext₂ fun k π => (ham_ad (h2 k) _ _).trans ?_
    σ_bd := σb, n_bd := nb, one_sc := ⟨one_mem _, 1, funext₂ fun k π => (one_smul _ _).symm⟩, n_sc := fun a => ⟨nb a, _, rfl⟩, ω_smul := ωs
    ω_one := hΛ _ _ (tendsto_const_nhds.congr fun k => by simp [sq, ev_one, (S k).unit, avg_const])
    ω_star := fun a => congrArg Λ (funext fun k => by simp [sq, ev_star])
    ω_pos := fun a h => pos (mul_mem (h.imp fun _ h k π => (norm_star _).trans_le (h k π)) h) tendsto_const_nhds fun k π => ev_pos _ _
    ω_le := fun a h => (lim h).1
    dot_U := fun x y k π => ?_
    unit_U := fun a h k π => ?_
    sym := fun g t => ?_, order := ?_, energy := ?_, ir := ?_ }⟩⟩
  --> x : Z3;  a : Fin 3;  k : ℕ;  π : Sym (L k)
  --> ⊢ ∑ y, cpl (π.π (toSite (L k) x)) y • (Complex.I / 2) • (sig (π.π (toSite (L k) x)) (a + 1) * sig y (a + 2) - sig (π.π (toSite (L k) x)) (a + 2) * sig y (a + 1)) = (∑ d, (↑(Jd d) / 2 * Complex.I) • (σ x (a + 1) * σ (x + stp d) (a + 2) - σ x (a + 2) * σ (x + stp d) (a + 1))) k π
  · rw [nbr]; simp only [Finset.sum_apply, ← Complex.coe_smul, smul_smul]; /-> ⊢ ∑ x_1, (↑(Jd x_1) * (Complex.I / 2)) • (sig (π.π (toSite (L k) x)) (a + 1) * sig (π.π (toSite (L k) (x + stp x_1))) (a + 2) - sig (π.π (toSite (L k) x)) (a + 2) * sig (π.π (toSite (L k) (x + stp x_1))) (a + 1)) = ∑ c, ((↑(Jd c) / 2 * Complex.I) • (σ x (a + 1) * σ (x + stp c) (a + 2) - σ x (a + 2) * σ (x + stp c) (a + 1))) k π -/ refine sum_congr rfl fun d _ => congrArg₂ (· • ·) (by ring) rfl
  --> x y : Z3;  k : ℕ;  π : Sym (L k)  ⊢ ‖((1 / 3) • ∑ a, σ x a * σ y a) k π‖ ≤ 1
  · simp only [Pi.smul_apply, Finset.sum_apply, Pi.mul_apply, σ]
    --> ⊢ ‖(1 / 3) • ∑ x_1, sig (π.π (toSite (L k) x)) x_1 * sig (π.π (toSite (L k) y)) x_1‖ ≤ 1
    grw [norm_smul, norm_three fun a => norm_mul_le_of_le (sig_norm _ a).le (sig_norm _ a).le]; /-> ⊢ ‖1 / 3‖ * (3 * (1 * 1)) ≤ 1 -/ norm_num
  --> a : (k : ℕ) → Sym (L k) → Operator (Site (L k));  h : star a * a = 1;  k : ℕ;  π : Sym (L k)
  --> ⊢ ‖a k π‖ ≤ 1
  · have := CStarRing.norm_star_mul_self (x := a k π)
    --> this : ‖star (a k π) * a k π‖ = ‖a k π‖ * ‖a k π‖
    rw [show star (a k π) * a k π = 1 from congrFun₂ h k π, norm_one] at this; /-> this : 1 = ‖a k π‖ * ‖a k π‖ -/ nlinarith only [this]
  --> g : Bool × Bool × Bool × Bool;  t : Z3
  --> ⊢ ∃ α, (∀ (a : (k : ℕ) → Sym (L k) → Operator (Site (L k))), ω (α a) = ω a) ∧ ((α fun k x => hamiltonian (L k)) = fun k x => hamiltonian (L k)) ∧ (∀ (x : Z3) (a : Fin 3), α (σ x a) = σ (pnt g x + t) a) ∧ ∀ (a : Fin 3), α (n a) = ↑(par t) • n a
  · refine ⟨⟨⟨⟨⟨⟨fun a k π => a k (move (h2 k) g (toSite _ t) π), rfl⟩, fun _ _ => rfl⟩, rfl, fun _ _ => rfl⟩, fun _ => rfl⟩, fun _ => rfl⟩,
      fun a => congrArg Λ (funext fun k => avg_move (h2 k) g _ fun π => ev (S k).φ (a k π)), rfl, fun x a => funext₂ fun k π => ?_, fun a => funext₂ fun k π => ?_⟩
    --> x : Z3;  a : Fin 3;  k : ℕ;  π : Sym (L k)
    --> ⊢ { toFun := fun a k π => a k (move ⋯ g (toSite (L k) t) π), map_one' := ⋯, map_mul' := ⋯, map_zero' := ⋯, map_add' := ⋯, commutes' := ⋯, map_star' := ⋯ } (σ x a) k π = σ (pnt g x + t) a k π
    · change sig _ a = sig _ a; /-> ⊢ sig ((move ⋯ g (toSite (L k) t) π).π (toSite (L k) x)) a = sig (π.π (toSite (L k) (pnt g x + t))) a -/ rw [move_apply, toSite_add, toSite_pnt]
    --> a : Fin 3;  k : ℕ;  π : Sym (L k)
    --> ⊢ { toFun := fun a k π => a k (move ⋯ g (toSite (L k) t) π), map_one' := ⋯, map_mul' := ⋯, map_zero' := ⋯, map_add' := ⋯, commutes' := ⋯, map_star' := ⋯ } (n a) k π = (↑(par t) • n a) k π
    · change (_ : ℝ) • (1 : Operator (Site (L k))) = (par t : ℂ) • (_ : ℝ) • (1 : Operator (Site (L k)))
      --> ⊢ (fun k π => sublattice (π.π 0) * (S k).n a) k (move ⋯ g (toSite (L k) t) π) • 1 = ↑(par t) • (fun k π => sublattice (π.π 0) * (S k).n a) k π • 1
      simp only [move_apply, π.2.2 (_ + _), sub_add' (h2 k), sub_pnt (h2 k), sub_zero', par_eq (h2 k), Complex.coe_smul]; /-> ⊢ (sublattice (π.π 0) * (1 * par t) * (S k).n a) • 1 = par t • (sublattice (π.π 0) * (S k).n a) • 1 -/ module
  --> ⊢ ω (∑ a, σ 0 a * n a) = v
  · refine hΛ _ _ (tendsto_iff_norm_sub_tendsto_zero.2 (squeeze_zero (fun _ => norm_nonneg _) (fun k => ?_) (by simpa using δt.const_mul 3)))
    --> k : ℕ  ⊢ ‖sq (∑ a, σ 0 a * n a) k - v‖ ≤ 3 * (η k ^ 4 + |(S k).v - v|)
    have e : sq (∑ a, σ 0 a * n a) k - v = ∑ a, (S k).n a * (ev (S k).φ (mag _ a) - v * (S k).n a) := by
      have := avg_site (h2 k) fun x => ∑ a, sublattice x * (S k).n a * ev (S k).φ (sig x a)
      --> this : (avg fun π => ∑ a, sublattice (π.π 0) * (S k).n a * (ev (S k).φ) (sig (π.π 0) a)) = (∑ x, ∑ a, sublattice x * (S k).n a * (ev (S k).φ) (sig x a)) / ↑(L k) ^ 3
      simp only [sq, σ, n, sc, A, z, Finset.sum_apply, Pi.mul_apply, mul_smul_comm, mul_one, map_sum, map_smul, smul_eq_mul, this, mag, mul_sub, sum_sub_distrib]
      --> ⊢ (∑ x, ∑ a, sublattice x * (S k).n a * (ev (S k).φ) (sig x a)) / ↑(L k) ^ 3 - v = ∑ x, (S k).n x * ∑ x_1, sublattice x_1 / ↑(L k) ^ 3 * (ev (S k).φ) (sig x_1 x) - ∑ x, (S k).n x * (v * (S k).n x)
      congr 1
      --> ⊢ (∑ x, ∑ a, sublattice x * (S k).n a * (ev (S k).φ) (sig x a)) / ↑(L k) ^ 3 = ∑ x, (S k).n x * ∑ x_1, sublattice x_1 / ↑(L k) ^ 3 * (ev (S k).φ) (sig x_1 x)
      · rw [sum_comm]; simp only [sum_div, mul_sum]; congr! 2; /-> x✝¹ : Fin 3;  a✝¹ : x✝¹ ∈ univ;  x✝ : Site (L k);  a✝ : x✝ ∈ univ  ⊢ sublattice x✝ * (S k).n x✝¹ * (ev (S k).φ) (sig x✝ x✝¹) / ↑(L k) ^ 3 = (S k).n x✝¹ * (sublattice x✝ / ↑(L k) ^ 3 * (ev (S k).φ) (sig x✝ x✝¹)) -/ ring
      --> ⊢ v = ∑ x, (S k).n x * (v * (S k).n x)
      · simp only [mul_left_comm _ v, ← mul_sum, ← pow_two, (S k).n_unit, mul_one]
    --> e : sq (∑ a, σ 0 a * n a) k - v = ∑ a, (S k).n a * ((ev (S k).φ) (mag (L k) a) - v * (S k).n a)
    erw [e]; /-> ⊢ ‖∑ a, (S k).n a * ((ev (S k).φ) (mag (L k) a) - v * (S k).n a)‖ ≤ 3 * (η k ^ 4 + |(S k).v - v|) -/ refine (norm_sum_le_of_le _ fun a _ => norm_mul_le_of_le (n1 k a) (by simpa [ev_one, (S k).unit] using sharp k a 1)).trans (by simp; /-> ⊢ 3 * η k ^ 4 + 3 * |(S k).v - v| ≤ 3 * (η k ^ 4 + |(S k).v - v|) -/ linarith)
  --> ⊢ ∑ d, Jd d / 8 * ω (∑ a, σ 0 a * σ (stp d) a) ≤ E
  · simp only [← ωs]; erw [← map_sum ω]
    --> ⊢ ω (∑ x, ↑(Jd x / 8) • ∑ a, σ 0 a * σ (stp x) a) ≤ E
    have b : ∑ d, ((Jd d / 8 : ℝ) : ℂ) • ∑ a, σ 0 a * σ (stp d) a ∈ Bd := sum_mem fun d _ => Bd.smul_mem (sum_mem fun a _ => mul_mem (σb _ _) (σb _ _)) _
    refine le_of_tendsto_of_tendsto' (lim b.choose_spec).2 (by simpa using (η1.pow 4).const_add E) fun k => ?_
    --> k : ℕ  ⊢ sq (∑ d, ↑(Jd d / 8) • ∑ a, σ 0 a * σ (stp d) a) k ≤ E + η k ^ 4
    have e : sq (∑ d, ((Jd d / 8 : ℝ) : ℂ) • ∑ a, σ 0 a * σ (stp d) a) k = ev (S k).φ (hamiltonian _) / L k ^ 3 := by
      rw [ham_sig, smul_sum, map_sum, ← avg_site (h2 k)]; refine congrArg avg (funext fun π => congrArg _ ?_)
      --> π : Sym (L k)  ⊢ … k π = (1 / 8) • ∑ y, cpl (π.π 0) y • ∑ a, sig (π.π 0) a * sig y a
      rw [← z, nbr, smul_sum]; simp only [A, Finset.sum_apply, Pi.smul_apply, Complex.coe_smul, smul_smul, zero_add]
      --> ⊢ ∑ x, (Jd x / 8) • ∑ c, (σ 0 c * σ (stp x) c) k π = ∑ x, (1 / 8 * Jd x) • ∑ x_1, sig (π.π (toSite (L k) 0)) x_1 * sig (π.π (toSite (L k) (stp x))) x_1
      exact sum_congr rfl fun d _ => congrArg₂ (· • ·) (by ring) rfl
    --> e : sq (∑ d, ↑(Jd d / 8) • ∑ a, σ 0 a * σ (stp d) a) k = (ev (S k).φ) (hamiltonian (L k)) / ↑(L k) ^ 3
    have l := (abs_le.1 ((S k).low 1)).2
    --> l : (ev (S k).φ) ((hamiltonian (L k) - (ev (S k).ψ) (hamiltonian (L k)) • 1) * 1) ≤ η k ^ 4 * ‖1‖
    simp only [mul_one, map_sub, map_smul, ev_one, (S k).unit, smul_eq_mul, norm_one] at l
    --> l : (ev (S k).φ) (hamiltonian (L k)) - (ev (S k).ψ) (hamiltonian (L k)) ≤ η k ^ 4
    have : (1 : ℝ) ≤ L k ^ 3 := one_le_pow₀ (Nat.one_le_cast.2 (NeZero.pos (L k)))
    rw [e, div_le_iff₀ (by linarith)]; /-> ⊢ (ev (S k).φ) (hamiltonian (L k)) ≤ (E + η k ^ 4) * ↑(L k) ^ 3 -/ nlinarith only [this, l, (S k).energy, pow_pos (η0 k) 4]
  · intro e he ι _ x f hx O hO hD
    --> e : Fin 3 → (k : ℕ) → Sym (L k) → Operator (Site (L k));  he : ∀ (b : Fin 3), e b ∈ Sc;  ι : Type
    --> x : ι → Z3;  f : ι → ℝ;  hx : ∀ (p : ι), Within 7 (x p)
    --> O : (k : ℕ) → Sym (L k) → Operator (Site (L k));  hO : O ∈ Bd
    --> hD : ((fun k x => hamiltonian (L k)) * O - O * fun k x => hamiltonian (L k)) ∈ Bd
    --> ⊢ 0 ≤ ω (star ((fun k x => hamiltonian (L k)) * O - O * fun k x => hamiltonian (L k)) * O) + 2 * ω ((∑ p, ↑(f p) • ∑ b, e b * (↑(par (x p)) • σ (x p) b - ↑v • n b)) * O) + (2 * ∑ p, ∑ q, f p * f q * G (x p - x q)) * ω (∑ b, e b * e b)
    choose eb r hr using he
    --> eb : ∀ (b : Fin 3), e b ∈ Bd;  r : Fin 3 → (k : ℕ) → Sym (L k) → ℝ
    --> hr : ∀ (b : Fin 3), e b = sc (r b)
    rw [← ωs, ← ωs]; erw [← map_add ω, ← map_add ω]
    --> ⊢ 0 ≤ ω (… * O + ↑2 • … + ↑… • ∑ b, e b * e b)
    generalize hQ : ∑ p, ∑ q, f p * f q * G (x p - x q) = Q
    --> Q : ℝ;  hQ : ∑ p, ∑ q, f p * f q * G (x p - x q) = Q  ⊢ 0 ≤ ω (… + ↑(2 * Q) • ∑ b, e b * e b)
    obtain ⟨c, hc⟩ := id hO
    --> c : ℝ;  hc : ∀ (k : ℕ) (π : Sym (L k)), ‖O k π‖ ≤ c
    have ebb := eb; choose R hR using ebb
    --> R : Fin 3 → ℝ;  hR : ∀ (b : Fin 3) (k : ℕ) (π : Sym (L k)), ‖e b k π‖ ≤ R b
    simp only [hr, sc, norm_smul, norm_one, mul_one, Real.norm_eq_abs] at hR
    --> hR : ∀ (b : Fin 3) (k : ℕ) (π : Sym (L k)), |r b k π| ≤ R b
    refine pos (r := fun k => -(η k ^ 2 + (η k ^ 4 + η k ^ 2 * (|2 * Q| * ∑ b, R b ^ 2)) * c ^ 2) - 2 * ((∑ b, |∑ p, f p| * R b) * ((η k ^ 4 + |(S k).v - v|) * c)))
      (add_mem (add_mem (mul_mem (hD.imp fun _ h k π => (norm_star _).trans_le (h k π)) hO) (Bd.smul_mem (mul_mem (sum_mem fun p _ => Bd.smul_mem
        (sum_mem fun b _ => mul_mem (eb b) (sub_mem (Bd.smul_mem (σb _ _) _) (Bd.smul_mem (nb _) _))) _) hO) _)) (Bd.smul_mem (sum_mem fun b _ => mul_mem (eb b) (eb b)) _))
      (by convert (((η1.pow 2).add (((η1.pow 4).add ((η1.pow 2).mul_const _)).mul_const _)).neg.sub (((δt.mul_const c).const_mul _).const_mul 2)) using 2; simp) fun k π => ?_
    --> k : ℕ;  π : Sym (L k)
    --> ⊢ -(η k ^ 2 + (η k ^ 4 + η k ^ 2 * (|2 * Q| * ∑ b, R b ^ 2)) * c ^ 2) - 2 * ((∑ b, |∑ p, f p| * R b) * ((η k ^ 4 + |(S k).v - v|) * c)) ≤ (ev (S k).φ) (… k π)
    obtain ⟨h, l1, l2⟩ := hG k ι x f hx
    --> h : Site (L k) → ℝ
    --> l1 : ∀ (z : Site (L k)), lap h z = ∑ p, f p * ((if z = toSite (L k) (x p) then 1 else 0) - 1 / ↑(L k) ^ 3)
    --> l2 : ∑ z, lap h z * h z ≤ ∑ p, ∑ q, f p * f q * G (x p - x q)
    rw [hQ] at l2
    --> l2 : ∑ z, lap h z * h z ≤ Q
    let F := ∑ b, r b k π • ∑ p, f p • (par (x p) • σ (x p) b k π - sublattice (π.1 0) • mag _ b)
    have lp (z) : lap (h ∘ π.1.symm) (π.1 z) = lap h z := by rw [lap, ← Equiv.sum_comp π.1]; /-> ⊢ ∑ i, cpl (π.π z) (π.π i) * ((h ∘ ⇑(Equiv.symm π.π)) (π.π z) - (h ∘ ⇑(Equiv.symm π.π)) (π.π i)) = lap h z -/ simp [π.2.1, lap]
    have := ir_finite (S k) (η0 k) F (O k π) (by simp [F, σ]) (2 * Q * ∑ b, r b k π ^ 2) fun t χ => by
      --> t : ℝ;  χ : (Site (L k) → Fin (twoS + 1)) → ℂ
      --> ⊢ 0 ≤ (ev χ) (hamiltonian (L k) - (ev (S k).ψ) (hamiltonian (L k)) • 1 + t • F + (t ^ 2 * (2 * Q * ∑ b, r b k π ^ 2)) • 1)
      have g := gauss (h2 k) (S k).ground (h ∘ π.1.symm) (fun b => 2 * t * sublattice (π.1 0) * r b k π) χ
      --> g : 0 ≤ (ev χ) (hamiltonian (L k) - (ev (S k).ψ) (hamiltonian (L k)) • 1 + ∑ a, (2 * t * sublattice (π.π 0) * r a k π) • ∑ x, (lap (h ∘ ⇑(Equiv.symm π.π)) x * sublattice x) • spin a x + (((∑ a, (2 * t * sublattice (π.π 0) * r a k π) ^ 2) * ∑ x, lap (h ∘ ⇑(Equiv.symm π.π)) x * (h ∘ ⇑(Equiv.symm π.π)) x) / 2) • 1)
      have e1 : ∑ z, lap (h ∘ π.1.symm) z * (h ∘ π.1.symm) z = ∑ z, lap h z * h z := by rw [← Equiv.sum_comp π.1]; /-> ⊢ ∑ i, lap (h ∘ ⇑(Equiv.symm π.π)) (π.π i) * (h ∘ ⇑(Equiv.symm π.π)) (π.π i) = ∑ z, lap h z * h z -/ simp [lp]
      have e2 (b) : ev χ (∑ z, (lap (h ∘ π.1.symm) z * sublattice z) • spin b z) =
          sublattice (π.1 0) / 2 * ev χ (∑ p, f p • (par (x p) • σ (x p) b k π - sublattice (π.1 0) • mag _ b)) := by
        rw [← Equiv.sum_comp π.1]
        --> ⊢ (ev χ) (∑ i, (lap (h ∘ ⇑(Equiv.symm π.π)) (π.π i) * sublattice (π.π i)) • spin b (π.π i)) = …
        simp only [lp, l1, map_sum, map_smul, smul_eq_mul, sum_mul, map_sub]
        --> ⊢ ∑ x_1, ∑ i, f i * ((if x_1 = toSite (L k) (x i) then 1 else 0) - 1 / ↑(L k) ^ 3) * sublattice (π.π x_1) * (ev χ) (spin b (π.π x_1)) = sublattice (π.π 0) / 2 * ∑ x_1, f x_1 * (par (x x_1) * (ev χ) (σ (x x_1) b k π) - sublattice (π.π 0) * (ev χ) (mag (L k) b))
        rw [sum_comm, mul_sum]; refine sum_congr rfl fun p _ => ?_
        --> p : ι;  x✝ : p ∈ univ
        --> ⊢ ∑ x_1, f p * ((if x_1 = toSite (L k) (x p) then 1 else 0) - 1 / ↑(L k) ^ 3) * sublattice (π.π x_1) * (ev χ) (spin b (π.π x_1)) = sublattice (π.π 0) / 2 * (f p * (par (x p) * (ev χ) (σ (x p) b k π) - …))
        have : ev χ (mag _ b) = 2 / L k ^ 3 * ∑ z, sublattice (π.1 z) * ev χ (spin b (π.1 z)) := by
          rw [mag, ← Equiv.sum_comp π.1]; simp only [map_sum, map_smul, sig_eq, smul_eq_mul, mul_sum]; congr! 1; /-> x✝ : Site (L k);  a✝ : x✝ ∈ univ  ⊢ sublattice (π.π x✝) / ↑(L k) ^ 3 * (2 * (ev χ) (spin b (π.π x✝))) = 2 / ↑(L k) ^ 3 * (sublattice (π.π x✝) * (ev χ) (spin b (π.π x✝))) -/ ring
        --> this : (ev χ) (mag (L k) b) = 2 / ↑(L k) ^ 3 * ∑ z, sublattice (π.π z) * (ev χ) (spin b (π.π z))
        simp only [mul_assoc, ← mul_sum, sub_mul, sum_sub_distrib, ite_mul, zero_mul, sum_ite_eq', mem_univ, if_true, this, σ, sig_eq, map_smul, smul_eq_mul]
        --> ⊢ f p * (1 * (sublattice (π.π (toSite (L k) (x p))) * (ev χ) (spin b (π.π (toSite (L k) (x p))))) - 1 / ↑(L k) ^ 3 * ∑ i, sublattice (π.π i) * (ev χ) (spin b (π.π i))) = sublattice (π.π 0) / 2 * (f p * (par (x p) * (2 * (ev χ) (spin b (π.π (toSite (L k) (x p))))) - sublattice (π.π 0) * (2 / ↑(L k) ^ 3 * ∑ z, sublattice (π.π z) * (ev χ) (spin b (π.π z)))))
        rw [π.2.2 (toSite _ _), par_eq (h2 k)]
        --> ⊢ f p * (1 * (sublattice (π.π 0) * par (x p) * …) - …) = …
        rcases mul_self_eq_one_iff.1 (sub_sq' (π.1 0)) with q | q <;> rw [q] <;> ring
      --> e2 : ∀ (b : Fin 3), (ev χ) (∑ z, (lap (h ∘ ⇑(Equiv.symm π.π)) z * sublattice z) • spin b z) = sublattice (π.π 0) / 2 * (ev χ) (∑ p, f p • (par (x p) • σ (x p) b k π - sublattice (π.π 0) • mag (L k) b))
      simp only [F, Fin.sum_univ_three, map_add, map_smul, e1, e2, smul_eq_mul, ev_one] at g ⊢
      --> ⊢ 0 ≤ (ev χ) (hamiltonian (L k) - …) + t * (r 0 k π * (ev χ) (∑ p, f p • (par (x p) • σ (x p) 0 k π - sublattice (π.π 0) • mag (L k) 0)) + r 1 k π * (ev χ) (∑ p, f p • (par (x p) • σ (x p) 1 k π - sublattice (π.π 0) • mag (L k) 1)) + r 2 k π * (ev χ) (∑ p, f p • (par (x p) • σ (x p) 2 k π - sublattice (π.π 0) • mag (L k) 2))) + t ^ 2 * (2 * Q * (r 0 k π ^ 2 + r 1 k π ^ 2 + r 2 k π ^ 2)) * nsq χ
      have := mul_le_mul_of_nonneg_left l2 (mul_nonneg (nsq_nonneg χ) (show 0 ≤ t ^ 2 * (r 0 k π ^ 2 + r 1 k π ^ 2 + r 2 k π ^ 2) by positivity))
      --> this : nsq χ * (t ^ 2 * (r 0 k π ^ 2 + r 1 k π ^ 2 + r 2 k π ^ 2)) * ∑ z, lap h z * h z ≤ nsq χ * (t ^ 2 * (r 0 k π ^ 2 + r 1 k π ^ 2 + r 2 k π ^ 2)) * Q
      generalize sublattice (π.1 0) = s, sub_sq' (π.1 0) = hs at g ⊢
      --> s : ℝ;  hs : s * s = 1
      --> ⊢ 0 ≤ … + t * (r 0 k π * (ev χ) (∑ p, f p • (par (x p) • σ (x p) 0 k π - s • mag (L k) 0)) + r 1 k π * (ev χ) (∑ p, f p • (par (x p) • σ (x p) 1 k π - s • mag (L k) 1)) + r 2 k π * (ev χ) (∑ p, f p • (par (x p) • σ (x p) 2 k π - s • mag (L k) 2))) + …
      rcases mul_self_eq_one_iff.1 hs with rfl | rfl <;> linarith only [g, this]
    --> this : -(η k ^ 2 + (η k ^ 4 + η k ^ 2 * |2 * Q * ∑ b, r b k π ^ 2|) * ‖O k π‖ ^ 2) ≤ (ev (S k).φ) (star ((ad (hamiltonian (L k))) (O k π)) * O k π) + 2 * (ev (S k).φ) (F * O k π) + 2 * Q * ∑ b, r b k π ^ 2
    have c0 := (norm_nonneg _).trans (hc k π)
    --> c0 : 0 ≤ c
    have b1 : (η k ^ 4 + η k ^ 2 * |2 * Q * ∑ b, r b k π ^ 2|) * ‖O k π‖ ^ 2 ≤ (η k ^ 4 + η k ^ 2 * (|2 * Q| * ∑ b, R b ^ 2)) * c ^ 2 := by
      have : ∑ b, r b k π ^ 2 ≤ ∑ b, R b ^ 2 := sum_le_sum fun b _ => sq_le_sq.2 ((hR b k π).trans (le_abs_self _))
      grw [abs_mul (2 * Q), abs_of_nonneg (a := ∑ b, _) (by positivity), this, hc k π]
    have b2 : |∑ b, sublattice (π.1 0) * (∑ p, f p) * r b k π * (ev (S k).φ (mag _ b * O k π) - v * (S k).n b * ev (S k).φ (O k π))| ≤
        (∑ b, |∑ p, f p| * R b) * ((η k ^ 4 + |(S k).v - v|) * c) := by
      rw [sum_mul]; refine (abs_sum_le_sum_abs _ _).trans (sum_le_sum fun b _ => ?_)
      --> b : Fin 3;  x✝ : b ∈ univ  ⊢ |…| ≤ |∑ p, f p| * R b * ((η k ^ 4 + |(S k).v - v|) * c)
      grw [abs_mul, abs_mul, abs_mul, sub_abs, one_mul, sharp, hc k π, hR]
    --> b2 : |∑ b, (sublattice (π.π 0) * ∑ p, f p) * r b k π * ((ev (S k).φ) (mag (L k) b * O k π) - v * (S k).n b * (ev (S k).φ) (O k π))| ≤ (∑ b, |∑ p, f p| * R b) * ((η k ^ 4 + |(S k).v - v|) * c)
    have e0 : ev (S k).φ (((∑ p, (f p : ℂ) • ∑ b, e b * ((par (x p) : ℂ) • σ (x p) b - (v : ℂ) • n b)) * O) k π) = ev (S k).φ (F * O k π) +
        ∑ b, sublattice (π.1 0) * (∑ p, f p) * r b k π * (ev (S k).φ (mag _ b * O k π) - v * (S k).n b * ev (S k).φ (O k π)) := by
      simp only [A, F, hr, sc, n, Pi.mul_apply, Finset.sum_apply, Pi.smul_apply, Pi.sub_apply, Complex.coe_smul, sum_mul, smul_mul_assoc, one_mul, sub_mul,
        map_sum, map_smul, map_sub, smul_eq_mul, mul_sum, ← sum_add_distrib]
      rw [sum_comm]; congr! 2; ring
    --> e0 : (ev (S k).φ) (((∑ p, ↑(f p) • ∑ b, e b * (↑(par (x p)) • σ (x p) b - ↑v • n b)) * O) k π) = (ev (S k).φ) (F * O k π) + ∑ b, (sublattice (π.π 0) * ∑ p, f p) * r b k π * ((ev (S k).φ) (mag (L k) b * O k π) - v * (S k).n b * (ev (S k).φ) (O k π))
    have e' : ev (S k).φ ((∑ b, e b * e b) k π) = ∑ b, r b k π ^ 2 := by simp [hr, sc, ev_one, (S k).unit, pow_two]
    change _ ≤ ev (S k).φ (star (ad (hamiltonian _) (O k π)) * O k π + ((2 : ℝ) : ℂ) • ((∑ p, (f p : ℂ) • ∑ b, e b * ((par (x p) : ℂ) • σ (x p) b - (v : ℂ) • n b)) * O) k π +
      ((2 * Q : ℝ) : ℂ) • (∑ b, e b * e b) k π)
    --> ⊢ … ≤ (ev (S k).φ) (star ((ad (hamiltonian (L k))) (O k π)) * O k π + ↑2 • … k π + ↑(2 * Q) • (∑ b, e b * e b) k π)
    rw [map_add, map_add, Complex.coe_smul, Complex.coe_smul, map_smul, map_smul, e0, e', smul_eq_mul, smul_eq_mul]
    --> ⊢ … ≤ (ev (S k).φ) (… * O k π) + 2 * ((ev (S k).φ) (F * O k π) + ∑ b, (sublattice (π.π 0) * ∑ p, f p) * r b k π * ((ev (S k).φ) (mag (L k) b * O k π) - v * (S k).n b * (ev (S k).φ) (O k π))) + 2 * Q * ∑ b, r b k π ^ 2
    linarith only [this, b1, (abs_le.1 b2).1]

/-- If there is no such state, the claim holds. -/
theorem claim_of {G : Z3 → ℝ} {E v0 b : ℝ} (hG : GreenBound G) (hv : 0 < v0) (hb : 4 * b < v0 ^ 2)
    (hE : ∀ (L : ℕ) [NeZero L], 2 ∣ L → 200 < L → ∃ φ, nsq φ = 1 ∧ ev φ (hamiltonian L) ≤ L ^ 3 * E)
    (h : ∀ (A : Type) [Ring A] [StarRing A] [Algebra ℂ A] [StarModule ℂ A], ∀ v ∈ Set.Icc 0 v0, GS A G E v → False) : Claim b := by
  by_contra hc
  --> hc : ¬Claim b  ⊢ False
  obtain ⟨L0, hL0⟩ := hG
  --> L0 : ℕ;  hL0 : ∀ (L : ℕ) [inst : NeZero L], L0 ≤ L → GreenAt G L
  have (k : ℕ) : ∃ (L : ℕ) (_ : NeZero L), 2 ∣ L ∧ 200 < L ∧ GreenAt G L ∧ Nonempty (Approx L E v0 ((1 / (k + 1)) ^ 4)) := by
    obtain ⟨L1, h1⟩ := approx_exists (η := (1 / (k + 1)) ^ 4) E hv hb (by positivity)
    --> L1 : ℕ
    --> h1 : ∀ (L : ℕ) [inst : NeZero L], L1 ≤ L → ∀ (ψ : (Site L → Fin (twoS + 1)) → ℂ), IsGroundState (hamiltonian L) ψ → (ev ψ) (hamiltonian L) ≤ ↑L ^ 3 * E → (ev ψ) (staggeredSquared L) ≤ ↑L ^ 6 * b → Nonempty (Approx L E v0 ((1 / (↑k + 1)) ^ 4))
    by_contra hn
    --> hn : ¬∃ L, ∃ (x : NeZero L), 2 ∣ L ∧ 200 < L ∧ GreenAt G L ∧ Nonempty (Approx L E v0 ((1 / (↑k + 1)) ^ 4))
    --> ⊢ False
    refine hc (eventually_atTop.2 ⟨L0 + L1 + 200, fun n hn' _ ψ hψ => not_lt.1 fun hlt => hn ?_⟩)
    --> n : ℕ;  hn' : L0 + L1 + 200 ≤ n;  x✝ : NeZero n;  ψ : (Site (2 * n) → Fin (twoS + 1)) → ℂ
    --> hψ : IsGroundState (hamiltonian (2 * n)) ψ
    --> hlt : mean (staggeredSquared (2 * n)) ψ < (2 * ↑n) ^ 6 * b
    --> ⊢ ∃ L, ∃ (x : NeZero L), 2 ∣ L ∧ 200 < L ∧ GreenAt G L ∧ Nonempty (Approx L E v0 ((1 / (↑k + 1)) ^ 4))
    obtain ⟨φ, p, q⟩ := hE (2 * n) (by omega) (by omega)
    --> φ : (Site (2 * n) → Fin (twoS + 1)) → ℂ;  p : nsq φ = 1
    --> q : (ev φ) (hamiltonian (2 * n)) ≤ ↑(2 * n) ^ 3 * E
    exact ⟨2 * n, inferInstance, by omega, by omega, hL0 _ (by omega), h1 _ (by omega) ψ hψ ((hψ.2 φ p).trans q) (by push_cast; /-> ⊢ (ev ψ) (staggeredSquared (2 * n)) ≤ (2 * ↑n) ^ 6 * b -/ exact hlt.le)⟩
  --> this : ∀ (k : ℕ), ∃ L, ∃ (x : NeZero L), 2 ∣ L ∧ 200 < L ∧ GreenAt G L ∧ Nonempty (Approx L E v0 ((1 / (↑k + 1)) ^ 4))
  choose L _ h2 hL hG S using this
  --> L : ℕ → ℕ;  x✝ : ∀ (k : ℕ), NeZero (L k);  h2 : ∀ (k : ℕ), 2 ∣ L k;  hL : ∀ (k : ℕ), 200 < L k
  --> hG : ∀ (k : ℕ), GreenAt G (L k);  S : ∀ (k : ℕ), Nonempty (Approx (L k) E v0 ((1 / (↑k + 1)) ^ 4))
  obtain ⟨v, hv, ⟨s⟩⟩ := limit_state L h2 hL hG (fun k => 1 / (k + 1)) (fun k => by positivity)
    (tendsto_one_div_add_atTop_nhds_zero_nat.mono_left Nat.hyperfilter_le_atTop) fun k => (S k).some
  --> v : ℝ;  hv : v ∈ Set.Icc 0 v0;  s : GS ((k : ℕ) → Sym (L k) → Operator (Site (L k))) G E v
  exact h _ v hv s
end Neel
end

/-! ## Products of operators, by their patterns -/
noncomputable section
namespace Neel
set_option maxHeartbeats 800000
open Finset Complex
open Numerics (words phase letter rot plabel ppauli pleft pright pmode pterms pfirst tsize tsign tpairs tslot)
variable {A : Type} [Ring A] [StarRing A] [Algebra ℂ A] [StarModule ℂ A] {G : Z3 → ℝ} {E v : ℝ} (s : GS A G E v)
def lt (W : Fin 3 → A) (a : ℕ) : A := if a = 1 then W 0 else if a = 2 then W 1 else if a = 3 then W 2 else 1
def oprod (f : ℕ → A) : ℕ → A | 0 => 1 | k + 1 => oprod f k * f k
def opv (t : ℕ) (W : ℕ → Fin 3 → A) (e : ℕ) : A := ∑ r ∈ range (words t), I ^ phase t r • oprod (fun k => lt (W k) (letter t e r k)) 7
def lfac (t m : ℕ) (W : ℕ → Fin 3 → A) (e r z k : ℕ) : A :=
  if k = m then lt (W k) (rot (letter t e r k) (1 + z)) * lt (W 14) (rot (letter t e r k) (2 - z)) else lt (W k) (letter t e r k)
def lop (t m : ℕ) (W : ℕ → Fin 3 → A) (e : ℕ) : A :=
  ∑ r ∈ range (words t), ∑ z ∈ range (if m < 7 then 2 else 1), I ^ (phase t r + if m < 7 then 1 + 2 * z else 0) • oprod (lfac t m W e r z) 7
def dot (U W : Fin 3 → A) : A := ∑ a, U a * W a
lemma oprod_congr {f g : ℕ → A} {n} (h : ∀ k < n, f k = g k) : oprod f n = oprod g n := by
  induction n with
  --> h : ∀ k < 0, f k = g k  ⊢ oprod f 0 = oprod g 0
  | zero => rfl
  --> ih : (∀ k < n, f k = g k) → oprod f n = oprod g n;  h : ∀ k < n + 1, f k = g k
  --> ⊢ oprod f (n + 1) = oprod g (n + 1)
  | succ n ih => rw [oprod, oprod, ih fun k _ => h k (by omega), h n (by omega)]
lemma oprod_ind (P : A → Prop) (h1 : P 1) (h2 : ∀ a b, P a → P b → P (a * b)) {f : ℕ → A} {n} (h : ∀ k < n, P (f k)) : P (oprod f n) := by
  induction n with
  --> h : ∀ k < 0, P (f k)  ⊢ P (oprod f 0)
  | zero => exact h1
  --> ih : (∀ k < n, P (f k)) → P (oprod f n);  h : ∀ k < n + 1, P (f k)  ⊢ P (oprod f (n + 1))
  | succ n ih => exact h2 _ _ (ih fun k _ => h k (by omega)) (h n (by omega))
lemma oprod_map (α : A →⋆ₐ[ℂ] A) (f : ℕ → A) (n) : α (oprod f n) = oprod (fun k => α (f k)) n := by induction n <;> simp [oprod, *]
lemma oprod_put {f g : ℕ → A} {y : A} {z : ℂ} {l n} (hl : l < n) (h : ∀ i < n, i ≠ l → f i = g i ∧ Commute (f i) y) (e : f l * y = z • g l) :
    oprod f n * y = z • oprod g n := by
  induction n with
  --> hl : l < 0;  h : ∀ i < 0, i ≠ l → f i = g i ∧ Commute (f i) y  ⊢ oprod f 0 * y = z • oprod g 0
  | zero => omega
  | succ n ih =>
    --> ih : l < n → (∀ i < n, i ≠ l → f i = g i ∧ Commute (f i) y) → oprod f n * y = z • oprod g n
    --> hl : l < n + 1;  h : ∀ i < n + 1, i ≠ l → f i = g i ∧ Commute (f i) y
    --> ⊢ oprod f (n + 1) * y = z • oprod g (n + 1)
    rw [oprod, oprod, mul_assoc]
    --> ⊢ oprod f n * (f n * y) = z • (oprod g n * g n)
    by_cases c : n = l
    --> c : n = l
    · subst c; /-> e : f n * y = z • g n;  ih : n < n → (∀ i < n, i ≠ n → f i = g i ∧ Commute (f i) y) → oprod f n * y = z • oprod g n;  hl : n < n + 1;  h : ∀ i < n + 1, i ≠ n → f i = g i ∧ Commute (f i) y -/ rw [e, oprod_congr fun k _ => (h k (by omega) (by omega)).1, mul_smul_comm]
    --> c : ¬n = l
    · obtain ⟨a, b⟩ := h n (by omega) c
      --> a : f n = g n;  b : Commute (f n) y
      rw [b.eq, ← mul_assoc, ih (by omega) fun i _ => h i (by omega), a, smul_mul_assoc]
def sval (U : ℕ → Fin 3 → A) (w : ℕ) : A := I ^ (w / 1073741824) • oprod (fun i => lt (U i) (w / 4 ^ i % 4)) 15
def Rep (U : ℕ → Fin 3 → A) (w : ℕ) (x : A) : Prop := w / 1073741824 < 10000 → x = sval U w
structure Slots (p : ℕ) (U : ℕ → Fin 3 → A) : Prop where
  comm : ∀ i < 15, ∀ j < 15, i ≠ j → ∀ a b, Commute (U i a) (U j b)
  star : ∀ i a, star (U i a) = U i a
  pauli : ∀ i < 15, ppauli p i ≠ 0 → ∃ x, U i = s.σ x
lemma lt_comm {U W : Fin 3 → A} (h : ∀ a b, Commute (U a) (W b)) (a b) : Commute (lt U a) (lt W b) := by
  unfold lt; /-> ⊢ Commute (if a = 1 then U 0 else if a = 2 then U 1 else if a = 3 then U 2 else 1) (if b = 1 then W 0 else if b = 2 then W 1 else if b = 3 then W 2 else 1) -/ split_ifs <;> simp [h]
lemma digits (w l c f : ℕ) (hl : l < 15) (hc : c < 4) : (w - w / 4 ^ l % 4 * 4 ^ l + c * 4 ^ l + 1073741824 * f) / 1073741824 = w / 1073741824 + f ∧
    ∀ i < 15, (w - w / 4 ^ l % 4 * 4 ^ l + c * 4 ^ l + 1073741824 * f) / 4 ^ i % 4 = if i = l then c else w / 4 ^ i % 4 := by
  refine ⟨by interval_cases l <;> omega, fun i hi => ?_⟩
  --> i : ℕ;  hi : i < 15
  split_ifs with h
  --> h : i = l  ⊢ (w - w / 4 ^ l % 4 * 4 ^ l + c * 4 ^ l + 1073741824 * f) / 4 ^ i % 4 = c
  · subst h; /-> hl : i < 15  ⊢ (w - w / 4 ^ i % 4 * 4 ^ i + c * 4 ^ i + 1073741824 * f) / 4 ^ i % 4 = c -/ interval_cases i <;> omega
  --> h : ¬i = l  ⊢ (w - w / 4 ^ l % 4 * 4 ^ l + c * 4 ^ l + 1073741824 * f) / 4 ^ i % 4 = w / 4 ^ i % 4
  · interval_cases l <;> interval_cases i <;> omega
lemma rep_start (U : ℕ → Fin 3 → A) (f : ℕ) : Rep U (1073741824 * f) (I ^ f • 1) := fun _ => by
  --> ⊢ I ^ f • 1 = sval U (1073741824 * f)
  rw [sval, Nat.mul_div_cancel_left _ (by norm_num)]; congr 1
  --> ⊢ 1 = oprod (fun i => lt (U i) (1073741824 * f / 4 ^ i % 4)) 15
  refine oprod_ind (fun a : A => 1 = a) rfl (fun a b p q => by rw [← p, ← q, mul_one]) fun k hk => ?_
  --> k : ℕ;  hk : k < 15  ⊢ 1 = lt (U k) (1073741824 * f / 4 ^ k % 4)
  rw [show 1073741824 * f / 4 ^ k % 4 = 0 by interval_cases k <;> omega]; /-> ⊢ 1 = lt (U k) 0 -/ rfl
variable {s} in
lemma Slots.step {p U} (h : Slots s p U) {w x} (r : Rep U w x) (k b) : Rep U (Numerics.step p w k b) (x * lt (U (plabel p k % 15)) b) := by
  unfold Numerics.step; split_ifs with hb
  --> hb : b = 0 ∨ 3 < b  ⊢ Rep U w (x * lt (U (plabel p k % 15)) b)
  · rwa [lt, if_neg (by omega), if_neg (by omega), if_neg (by omega), mul_one]
  --> hb : ¬(b = 0 ∨ 3 < b)
  --> ⊢ Rep U (Numerics.put w (Numerics.four (plabel p k % 15)) (ppauli p (plabel p k % 15)) (w / Numerics.four (plabel p k % 15) % 4) b) (x * lt (U (plabel p k % 15)) b)
  have hl : plabel p k % 15 < 15 := by omega
  generalize plabel p k % 15 = l at *
  --> l : ℕ;  hl : l < 15
  --> ⊢ Rep U (Numerics.put w (Numerics.four l) (ppauli p l) (w / Numerics.four l % 4) b) (x * lt (U l) b)
  unfold Numerics.put Numerics.four
  --> ⊢ Rep U (w - w / 4 ^ l % 4 * 4 ^ l + Numerics.xor (w / 4 ^ l % 4) b * 4 ^ l + 1073741824 * if w / 4 ^ l % 4 = 0 ∨ b = 0 then 0 else if ppauli p l = 0 then 10000 else if w / 4 ^ l % 4 = b then 0 else if w / 4 ^ l % 4 % 3 + 1 = b then 1 else 3) (x * lt (U l) b)
  generalize hf : (if w / 4 ^ l % 4 = 0 ∨ b = 0 then 0 else _ : ℕ) = f
  --> f : ℕ
  --> hf : (if w / 4 ^ l % 4 = 0 ∨ b = 0 then 0 else if ppauli p l = 0 then 10000 else if w / 4 ^ l % 4 = b then 0 else if w / 4 ^ l % 4 % 3 + 1 = b then 1 else 3) = f
  --> ⊢ Rep U (w - w / 4 ^ l % 4 * 4 ^ l + Numerics.xor (w / 4 ^ l % 4) b * 4 ^ l + 1073741824 * f) (x * lt (U l) b)
  obtain ⟨d1, d2⟩ := digits w l (Numerics.xor (w / 4 ^ l % 4) b) f hl (by unfold Numerics.xor; /-> ⊢ (if w / 4 ^ l % 4 = 0 ∨ b = 0 then w / 4 ^ l % 4 + b else if w / 4 ^ l % 4 = b then 0 else 6 - w / 4 ^ l % 4 - b) < 4 -/ split_ifs <;> omega)
  --> d1 : (w - w / 4 ^ l % 4 * 4 ^ l + Numerics.xor (w / 4 ^ l % 4) b * 4 ^ l + 1073741824 * f) / 1073741824 = w / 1073741824 + f
  --> d2 : ∀ i < 15, (w - w / 4 ^ l % 4 * 4 ^ l + Numerics.xor (w / 4 ^ l % 4) b * 4 ^ l + 1073741824 * f) / 4 ^ i % 4 = if i = l then Numerics.xor (w / 4 ^ l % 4) b else w / 4 ^ i % 4
  intro ok; rw [d1] at ok
  --> ok : w / 1073741824 + f < 10000
  --> ⊢ x * lt (U l) b = sval U (w - w / 4 ^ l % 4 * 4 ^ l + Numerics.xor (w / 4 ^ l % 4) b * 4 ^ l + 1073741824 * f)
  rw [r (by omega), sval, sval, d1, pow_add, mul_smul, smul_mul_assoc]; congr 1
  --> ⊢ oprod (fun i => lt (U i) (w / 4 ^ i % 4)) 15 * lt (U l) b = I ^ f • oprod (fun i => lt (U i) (… / 4 ^ i % 4)) 15
  refine oprod_put hl (fun i hi e => ⟨by rw [d2 i hi, if_neg e], lt_comm (h.comm i hi l hl e) _ _⟩) ?_
  --> ⊢ lt (U l) (w / 4 ^ l % 4) * lt (U l) b = I ^ f • lt (U l) (… / 4 ^ l % 4)
  rw [d2 l hl, if_pos rfl]
  --> ⊢ lt (U l) (w / 4 ^ l % 4) * lt (U l) b = I ^ f • lt (U l) (Numerics.xor (w / 4 ^ l % 4) b)
  have ha : w / 4 ^ l % 4 < 4 := by omega
  have f1 : f < 10000 := by omega
  clear d1 d2 ok
  generalize w / 4 ^ l % 4 = a at *
  --> a : ℕ
  --> hf : (if a = 0 ∨ b = 0 then 0 else if ppauli p l = 0 then 10000 else if a = b then 0 else if a % 3 + 1 = b then 1 else 3) = f
  --> ha : a < 4  ⊢ lt (U l) a * lt (U l) b = I ^ f • lt (U l) (Numerics.xor a b)
  by_cases a0 : a = 0
  --> a0 : a = 0
  · subst hf; /-> f1 : (if a = 0 ∨ b = 0 then 0 else if ppauli p l = 0 then 10000 else if a = b then 0 else if a % 3 + 1 = b then 1 else 3) < 10000  ⊢ lt (U l) a * lt (U l) b = (I ^ if a = 0 ∨ b = 0 then 0 else if ppauli p l = 0 then 10000 else if a = b then 0 else if a % 3 + 1 = b then 1 else 3) • lt (U l) (Numerics.xor a b) -/ simp [a0, Numerics.xor, lt]
  --> a0 : ¬a = 0
  rw [if_neg (by omega)] at hf
  --> hf : (if ppauli p l = 0 then 10000 else if a = b then 0 else if a % 3 + 1 = b then 1 else 3) = f
  have hp : ppauli p l ≠ 0 := fun e => by rw [if_pos e] at hf; /-> hf : 10000 = f;  e : ppauli p l = 0  ⊢ False -/ omega
  obtain ⟨y, hy⟩ := h.pauli l hl hp
  --> y : Z3;  hy : U l = s.σ y
  have r (a) : s.σ y (a + 1) * s.σ y a = -(I • s.σ y (a + 2)) := by simpa [s.σ_star] using congrArg Star.star (s.σ_mul y a)
  have m := s.σ_mul y
  --> m : ∀ (a : Fin 3), s.σ y a * s.σ y (a + 1) = I • s.σ y (a + 2)
  simp [Fin.forall_fin_succ] at r m
  --> r : s.σ y 1 * s.σ y 0 = -(I • s.σ y 2) ∧ s.σ y 2 * s.σ y 1 = -(I • s.σ y 0) ∧ s.σ y 0 * s.σ y 2 = -(I • s.σ y 1)
  --> m : s.σ y 0 * s.σ y 1 = I • s.σ y 2 ∧ s.σ y 1 * s.σ y 2 = I • s.σ y 0 ∧ s.σ y 2 * s.σ y 0 = I • s.σ y 1
  obtain ⟨b1, b2⟩ : 0 < b ∧ b < 4 := by omega
  subst hf
  --> f1 : (if ppauli p l = 0 then 10000 else if a = b then 0 else if a % 3 + 1 = b then 1 else 3) < 10000
  --> ⊢ lt (U l) a * lt (U l) b = (I ^ if ppauli p l = 0 then 10000 else if a = b then 0 else if a % 3 + 1 = b then 1 else 3) • lt (U l) (Numerics.xor a b)
  interval_cases a <;> interval_cases b <;> first | contradiction | simp [hy, hp, lt, Numerics.xor, s.σ_sq, r, m]
lemma GS.ω_I {a : A} (h : star a = a) : s.ω (I • a) = 0 := by
  have := s.ω_star (I • a); simp [h] at this; /-> this : -s.ω (I • a) = s.ω (I • a) -/ linarith
variable {s} in
lemma Slots.cancel {p U} (h : Slots s p U) {ι : Type} (T : Finset ι) (m w : ι → ℕ) (x : ι → A) (r : ∀ i, Rep U (w i) (x i))
    (c : ∀ i ∈ T, w i / 1073741824 < 10000 ∧ (w i / 1073741824 % 2 = 1 ∨ ∑ j ∈ T, (if w j % 4294967296 = w i % 4294967296 then m j else 0) =
      ∑ j ∈ T, if w j % 4294967296 = (w i + 2147483648) % 4294967296 then m j else 0)) : ∑ i ∈ T, m i * s.ω (x i) = 0 := by
  obtain ⟨K, hK⟩ : ∃ K : Finset ℕ, ∀ k, k ∈ K ↔ k < 4294967296 := ⟨_, fun k => mem_range⟩
  let cnt (k : ℕ) := ∑ j ∈ T, if w j % 4294967296 = k then m j else 0
  let g (w : ℕ) := s.ω (oprod (fun i => lt (U i) (w / 4 ^ i % 4)) 15)
  let f (k : ℕ) : ℝ := (if k / 1073741824 = 0 then 1 else if k / 1073741824 = 2 then -1 else 0) * g (k % 1073741824)
  have hf (w : ℕ) : s.ω (sval U w) = f (w % 4294967296) := by
    have st (n) (hn : n ≤ 15) : Star.star (oprod (fun i => lt (U i) (w / 4 ^ i % 4)) n) = oprod (fun i => lt (U i) (w / 4 ^ i % 4)) n := by
      induction n with
      --> hn : 0 ≤ 15
      --> ⊢ Star.star (oprod (fun i => lt (U i) (w / 4 ^ i % 4)) 0) = oprod (fun i => lt (U i) (w / 4 ^ i % 4)) 0
      | zero => exact star_one _
      | succ n ih =>
        --> ih : n ≤ 15 → Star.star (oprod (fun i => lt (U i) (w / 4 ^ i % 4)) n) = oprod (fun i => lt (U i) (w / 4 ^ i % 4)) n
        --> hn : n + 1 ≤ 15
        --> ⊢ Star.star (oprod (fun i => lt (U i) (w / 4 ^ i % 4)) (n + 1)) = oprod (fun i => lt (U i) (w / 4 ^ i % 4)) (n + 1)
        have (a : ℕ) : Star.star (lt (U n) a) = lt (U n) a := by unfold lt; /-> ⊢ Star.star (if a = 1 then U n 0 else if a = 2 then U n 1 else if a = 3 then U n 2 else 1) = if a = 1 then U n 0 else if a = 2 then U n 1 else if a = 3 then U n 2 else 1 -/ split_ifs <;> simp [h.star]
        rw [oprod, star_mul, ih (by omega), this]
        --> ⊢ lt (U n) (w / 4 ^ n % 4) * oprod (fun i => lt (U i) (w / 4 ^ i % 4)) n = oprod (fun i => lt (U i) (w / 4 ^ i % 4)) n * lt (U n) (w / 4 ^ n % 4)
        exact oprod_ind (Commute _) (.one_right _) (fun _ _ => .mul_right) fun k _ => lt_comm (h.comm _ hn _ (by omega) (by omega)) _ _
    have e : g (w % 4294967296 % 1073741824) = g w := congrArg s.ω (oprod_congr (n := 15) fun k hk => congrArg (lt (U k)) (by clear * - hk; /-> k : ℕ;  hk : k < 15  ⊢ w % 4294967296 % 1073741824 / 4 ^ k % 4 = w / 4 ^ k % 4 -/ interval_cases k <;> omega))
    simp only [f, e]
    --> ⊢ s.ω (sval U w) = (if w % 4294967296 / 1073741824 = 0 then 1 else if w % 4294967296 / 1073741824 = 2 then -1 else 0) * g w
    rw [sval, I_pow_eq_pow_mod, show w % 4294967296 / 1073741824 = w / 1073741824 % 4 by omega]
    --> ⊢ s.ω (I ^ (w / 1073741824 % 4) • oprod (fun i => lt (U i) (w / 4 ^ i % 4)) 15) = (if w / 1073741824 % 4 = 0 then 1 else if w / 1073741824 % 4 = 2 then -1 else 0) * g w
    have : w / 1073741824 % 4 < 4 := by omega
    interval_cases w / 1073741824 % 4 <;> simp [g, s.ω_I (st 15 le_rfl)]
  have e : ∑ i ∈ T, m i * s.ω (x i) = ∑ k ∈ K, cnt k * f k := by
    simp only [cnt, Nat.cast_sum, sum_mul]; rw [sum_comm]; refine sum_congr rfl fun i hi => ?_
    --> i : ι;  hi : i ∈ T  ⊢ ↑(m i) * s.ω (x i) = ∑ x ∈ K, ↑(if w i % 4294967296 = x then m i else 0) * f x
    simp [r i (c i hi).1, hf, hK, Nat.mod_lt]
  have hc (k) (hk : k / 1073741824 % 2 = 0) : cnt k = 0 ∨ cnt k = cnt ((k + 2147483648) % 4294967296) := or_iff_not_imp_left.2 fun n => by
    --> k : ℕ;  hk : k / 1073741824 % 2 = 0;  n : ¬cnt k = 0  ⊢ cnt k = cnt ((k + 2147483648) % 4294967296)
    obtain ⟨i, hi, n⟩ := exists_ne_zero_of_sum_ne_zero n
    --> i : ι;  hi : i ∈ T;  n : (if w i % 4294967296 = k then m i else 0) ≠ 0
    obtain rfl : w i % 4294967296 = k := by by_contra e; /-> e : ¬w i % 4294967296 = k  ⊢ False -/ exact n (if_neg e)
    --> ⊢ cnt (w i % 4294967296) = cnt ((w i % 4294967296 + 2147483648) % 4294967296)
    rw [Nat.mod_add_mod]; /-> ⊢ cnt (w i % 4294967296) = cnt ((w i + 2147483648) % 4294967296) -/ exact (c i hi).2.resolve_left (by omega)
  rw [e]
  --> ⊢ ∑ k ∈ K, ↑(cnt k) * f k = 0
  refine sum_involution (fun k _ => (k + 2147483648) % 4294967296) (fun k hk => ?_) (fun k _ _ => by omega) (fun k _ => (hK _).2 (by omega)) fun k hk => by have := (hK k).1 hk; /-> k : ℕ;  hk : k ∈ K;  this : k < 4294967296  ⊢ ((k + 2147483648) % 4294967296 + 2147483648) % 4294967296 = k -/ omega
  --> k : ℕ;  hk : k ∈ K
  --> ⊢ ↑(cnt k) * f k + ↑(cnt ((k + 2147483648) % 4294967296)) * f ((k + 2147483648) % 4294967296) = 0
  rw [hK] at hk
  --> hk : k < 4294967296
  have a := hc k; have b := hc ((k + 2147483648) % 4294967296)
  --> a : k / 1073741824 % 2 = 0 → cnt k = 0 ∨ cnt k = cnt ((k + 2147483648) % 4294967296)
  --> b : (k + 2147483648) % 4294967296 / 1073741824 % 2 = 0 → cnt ((k + 2147483648) % 4294967296) = 0 ∨ cnt ((k + 2147483648) % 4294967296) = cnt (((k + 2147483648) % 4294967296 + 2147483648) % 4294967296)
  rw [show ((k + 2147483648) % 4294967296 + 2147483648) % 4294967296 = k by omega] at b
  --> b : … → … ∨ cnt ((k + 2147483648) % 4294967296) = cnt k
  simp only [f, show (k + 2147483648) % 4294967296 % 1073741824 = k % 1073741824 by omega]
  --> ⊢ ↑(cnt k) * ((if k / 1073741824 = 0 then 1 else if k / 1073741824 = 2 then -1 else 0) * g (k % 1073741824)) + … * ((if (k + 2147483648) % 4294967296 / 1073741824 = 0 then 1 else if (k + 2147483648) % 4294967296 / 1073741824 = 2 then -1 else 0) * g (k % 1073741824)) = 0
  split_ifs <;> first | omega | (rw [show cnt ((k + 2147483648) % 4294967296) = cnt k by omega]; ring) | simp
variable {s} in
theorem Slots.pattern {p U} (h : Slots s p U) (ver : Numerics.verified p = 1) (W : ℕ → Fin 3 → A) (hW : ∀ k < 15, U (plabel p k % 15) = W k) :
    ∑ e ∈ range 3, s.ω (Star.star (opv (pright p) (fun k => W (7 + k)) e) * lop (pleft p) (pmode p) W e) = ∑ q ∈ range (pterms p), tsize (pfirst p + q) *
      ((-1) ^ tsign (pfirst p + q) * s.ω (oprod (fun k => dot (W (tslot (pfirst p + q) (2 * k) % 15)) (W (tslot (pfirst p + q) (2 * k + 1) % 15))) (tpairs (pfirst p + q)))) := by
  have st {w x} (r : Rep U w x) (k b) (hk : k < 15) := hW k hk ▸ h.step r k b
  --> st : ∀ {w : ℕ} {x : A}, Rep U w x → ∀ (k b : ℕ), k < 15 → Rep U (Numerics.step p w k b) (x * lt (W k) b)
  have R (e r k) (hk : k ≤ 7) : ∀ {w x}, Rep U w x → Rep U (Numerics.rword p e r w k) (x * Star.star (oprod (fun k => lt (W (7 + k)) (letter (pright p) e r k)) k)) := by
    induction k with
    --> hk : 0 ≤ 7
    --> ⊢ ∀ {w : ℕ} {x : A}, Rep U w x → Rep U (Numerics.rword p e r w 0) (x * Star.star (oprod … 0))
    | zero => intro w x a; rw [Numerics.rword]; /-> w : ℕ;  x : A;  a : Rep U w x  ⊢ Rep U (if 0 = 0 then w else Numerics.rword p e r (Numerics.step p w (7 + (0 - 1)) (letter (pright p) e r (0 - 1))) (0 - 1)) … -/ simpa [oprod]
    | succ k ih =>
      --> ih : k ≤ 7 → ∀ {w : ℕ} {x : A}, Rep U w x → Rep U (Numerics.rword p e r w k) (x * Star.star (oprod (fun k => lt (W (7 + k)) (letter (pright p) e r k)) k))
      --> hk : k + 1 ≤ 7
      --> ⊢ ∀ {w : ℕ} {x : A}, Rep U w x → Rep U (Numerics.rword p e r w (k + 1)) (x * Star.star (oprod … (k + 1)))
      intro w x a
      --> w : ℕ;  x : A;  a : Rep U w x
      have (a : ℕ) : Star.star (lt (W (7 + k)) a) = lt (W (7 + k)) a := by rw [← hW _ (by omega), lt]; /-> ⊢ Star.star (if a = 1 then U (plabel p (7 + k) % 15) 0 else if a = 2 then U (plabel p (7 + k) % 15) 1 else if a = 3 then U (plabel p (7 + k) % 15) 2 else 1) = if a = 1 then U (plabel p (7 + k) % 15) 0 else if a = 2 then U (plabel p (7 + k) % 15) 1 else if a = 3 then U (plabel p (7 + k) % 15) 2 else 1 -/ split_ifs <;> simp [h.star]
      rw [Numerics.rword, if_neg (by omega), oprod, star_mul, this, ← mul_assoc]; /-> ⊢ Rep U (Numerics.rword p e r (Numerics.step p w (7 + (k + 1 - 1)) (letter (pright p) e r (k + 1 - 1))) (k + 1 - 1)) (x * … * Star.star (oprod (fun k => lt (W (7 + k)) (letter (pright p) e r k)) k)) -/ exact ih (by omega) (st a _ _ (by omega))
  have L (e r z k) (hk : k ≤ 7) {w x} (a : Rep U w x) : Rep U (Numerics.lword p e r z w k) (x * oprod (lfac (pleft p) (pmode p) W e r z) k) := by
    induction k with
    --> hk : 0 ≤ 7  ⊢ Rep U (Numerics.lword p e r z w 0) (x * oprod (lfac (pleft p) (pmode p) W e r z) 0)
    | zero => rw [Numerics.lword]; /-> ⊢ Rep U (if 0 = 0 then w else if 0 - 1 = pmode p then Numerics.step p (Numerics.step p (Numerics.lword p e r z w (0 - 1)) (0 - 1) (rot (letter (pleft p) e r (0 - 1)) (1 + z))) 14 (rot (letter (pleft p) e r (0 - 1)) (2 - z)) else Numerics.step p (Numerics.lword p e r z w (0 - 1)) (0 - 1) (letter (pleft p) e r (0 - 1))) … -/ simpa [oprod]
    | succ k ih =>
      --> ih : k ≤ 7 → Rep U (Numerics.lword p e r z w k) (x * oprod (lfac (pleft p) (pmode p) W e r z) k)
      --> hk : k + 1 ≤ 7
      --> ⊢ Rep U (Numerics.lword p e r z w (k + 1)) (x * oprod (lfac (pleft p) (pmode p) W e r z) (k + 1))
      rw [Numerics.lword, if_neg (by omega), oprod, lfac, Nat.add_sub_cancel]
      split_ifs <;> simp only [← mul_assoc]
      --> h✝ : k = pmode p
      --> ⊢ Rep U (Numerics.step p (Numerics.step p (Numerics.lword p e r z w k) k (rot (letter (pleft p) e r k) (1 + z))) 14 (rot (letter (pleft p) e r k) (2 - z))) (x * oprod (lfac (pleft p) (pmode p) W e r z) k * lt (W k) (rot (letter (pleft p) e r k) (1 + z)) * lt (W 14) (rot (letter (pleft p) e r k) (2 - z)))
      exacts [st (st (ih (by omega)) _ _ (by omega)) _ _ (by omega), st (ih (by omega)) _ _ (by omega)]
  have D (t k : ℕ) : ∃ x : ℕ → A, (∀ r, Rep U (Numerics.dword p t r k) (x r)) ∧ ∑ r ∈ range (3 ^ k), x r =
      ((-(-1) ^ tsign t : ℝ) : ℂ) • oprod (fun k => dot (W (tslot t (2 * k) % 15)) (W (tslot t (2 * k + 1) % 15))) k := by
    induction k with
    --> ⊢ ∃ x, (∀ (r : ℕ), Rep U (Numerics.dword p t r 0) (x r)) ∧ ∑ r ∈ range (3 ^ 0), x r = ↑(-(-1) ^ tsign t) • oprod … 0
    | zero => exact ⟨fun _ => I ^ (2 * tsign t + 2) • 1, fun r => by rw [Numerics.dword]; exact rep_start _ _, by simp [oprod, pow_add, pow_mul]⟩
    | succ k ih =>
      --> ih : ∃ x, (∀ (r : ℕ), Rep U (Numerics.dword p t r k) (x r)) ∧ ∑ r ∈ range (3 ^ k), x r = ↑(-(-1) ^ tsign t) • oprod (fun k => dot (W (tslot t (2 * k) % 15)) (W (tslot t (2 * k + 1) % 15))) k
      --> ⊢ ∃ x, (∀ (r : ℕ), Rep U (Numerics.dword p t r (k + 1)) (x r)) ∧ ∑ r ∈ range (3 ^ (k + 1)), x r = ↑(-(-1) ^ tsign t) • oprod … (k + 1)
      obtain ⟨x, a, b⟩ := ih
      --> x : ℕ → A;  a : ∀ (r : ℕ), Rep U (Numerics.dword p t r k) (x r)
      --> b : ∑ r ∈ range (3 ^ k), x r = ↑(-(-1) ^ tsign t) • oprod (fun k => dot (W (tslot t (2 * k) % 15)) (W (tslot t (2 * k + 1) % 15))) k
      refine ⟨fun r => x (r / 3) * lt (W (tslot t (2 * k) % 15)) (r % 3 + 1) * lt (W (tslot t (2 * k + 1) % 15)) (r % 3 + 1), fun r => ?_, ?_⟩
      --> r : ℕ
      --> ⊢ Rep U (Numerics.dword p t r (k + 1)) ((fun r => x (r / 3) * lt (W (tslot t (2 * k) % 15)) (r % 3 + 1) * lt (W (tslot t (2 * k + 1) % 15)) (r % 3 + 1)) r)
      · rw [Numerics.dword, if_neg (by omega)]; /-> ⊢ Rep U (Numerics.step p (Numerics.step p (Numerics.dword p t (r / 3) (k + 1 - 1)) (tslot t (2 * (k + 1 - 1)) % 15) (r % 3 + 1)) (tslot t (2 * (k + 1 - 1) + 1) % 15) (r % 3 + 1)) … -/ exact st (st (a _) _ _ (by omega)) _ _ (by omega)
      --> ⊢ ∑ r ∈ range (3 ^ (k + 1)), (fun r => x (r / 3) * lt (W (tslot t (2 * k) % 15)) (r % 3 + 1) * lt (W (tslot t (2 * k + 1) % 15)) (r % 3 + 1)) r = …
      rw [oprod, ← smul_mul_assoc, ← b, pow_succ']
      --> ⊢ ∑ r ∈ range (3 * 3 ^ k), … = (∑ r ∈ range (3 ^ k), x r) * …
      generalize 3 ^ k = n
      --> n : ℕ  ⊢ ∑ r ∈ range (3 * n), … = (∑ r ∈ range n, x r) * …
      induction n with
      --> ⊢ ∑ r ∈ range (3 * 0), … = (∑ r ∈ range 0, x r) * …
      | zero => simp
      | succ n ih =>
        --> ih : ∑ r ∈ range (3 * n), (fun r => x (r / 3) * lt (W (tslot t (2 * k) % 15)) (r % 3 + 1) * lt (W (tslot t (2 * k + 1) % 15)) (r % 3 + 1)) r = (∑ r ∈ range n, x r) * …
        --> ⊢ ∑ r ∈ range (3 * (n + 1)), … = (∑ r ∈ range (n + 1), x r) * …
        rw [Nat.mul_succ, sum_range_add, ih]
        --> ⊢ (∑ r ∈ range n, x r) * … + ∑ x_1 ∈ range 3, x ((3 * n + x_1) / 3) * lt (W (tslot t (2 * k) % 15)) ((3 * n + x_1) % 3 + 1) * lt (W (tslot t (2 * k + 1) % 15)) ((3 * n + x_1) % 3 + 1) = (∑ r ∈ range (n + 1), x r) * dot (W (tslot t (2 * k) % 15)) (W (tslot t (2 * k + 1) % 15))
        simp [sum_range_succ, Nat.mul_add_div, dot, Fin.sum_univ_three, lt]; noncomm_ring
  choose x x1 x2 using fun q => D (pfirst p + q) (tpairs (pfirst p + q))
  --> x : ℕ → ℕ → A
  --> x1 : ∀ (q r : ℕ), Rep U (Numerics.dword p (pfirst p + q) r (tpairs (pfirst p + q))) (x q r)
  --> x2 : ∀ (q : ℕ), ∑ r ∈ range (3 ^ tpairs (pfirst p + q)), x q r = ↑(-(-1) ^ tsign (pfirst p + q)) • oprod (fun k => dot (W (tslot (pfirst p + q) (2 * k) % 15)) (W (tslot (pfirst p + q) (2 * k + 1) % 15))) (tpairs (pfirst p + q))
  have both {α β : Type} {w x w' x'} (a : ∀ i : α, Rep U (w i) (x i)) (b : ∀ i : β, Rep U (w' i) (x' i)) : ∀ i, Rep U (Sum.elim w w' i) (Sum.elim x x' i) := Sum.rec a b
  have := h.cancel ((range 3 ×ˢ range (words (pright p)) ×ˢ range (words (pleft p)) ×ˢ range (Numerics.signs p)).disjSum
    ((range (pterms p)).sigma fun q => range (3 ^ tpairs (pfirst p + q)))) (Sum.elim 1 fun q => tsize (pfirst p + q.1)) _ _
    (both (fun i : ℕ × ℕ × ℕ × ℕ => L i.1 i.2.2.1 i.2.2.2 7 le_rfl (R i.1 i.2.1 7 le_rfl (rep_start U
      (3 * phase (pright p) i.2.1 + (phase (pleft p) i.2.2.1 + if pmode p < 7 then 1 + 2 * i.2.2.2 else 0))))) fun q : Σ _ : ℕ, ℕ => x1 q.1 q.2) (by
      simp only [Numerics.verified, ite_eq_left_iff, zero_ne_one, imp_false, not_not] at ver
      rintro (i | i) hi <;> simp only [inl_mem_disjSum, inr_mem_disjSum, mem_product, mem_sigma, mem_range] at hi <;>
        simp only [sum_disjSum, sum_product, sum_sigma, Sum.elim_inl, Sum.elim_inr, Pi.one_apply]
      --> i : ℕ × ℕ × ℕ × ℕ
      --> hi : i.1 < 3 ∧ i.2.1 < words (pright p) ∧ i.2.2.1 < words (pleft p) ∧ i.2.2.2 < Numerics.signs p
      --> ⊢ (long)
      exacts [ver.1 _ hi.1 _ hi.2.1 _ hi.2.2.1 _ hi.2.2.2, ver.2 _ hi.1 _ hi.2])
  simp only [sum_disjSum, sum_product, sum_sigma, Sum.elim_inl, Sum.elim_inr, Pi.one_apply, Nat.cast_one, one_mul] at this
  convert eq_neg_of_add_eq_zero_left this using 1
  --> ⊢ … = ∑ x ∈ range 3, ∑ x_1 ∈ range (words (pright p)), ∑ x_2 ∈ range (words (pleft p)), ∑ x_3 ∈ range (Numerics.signs p), s.ω (I ^ (3 * phase (pright p) x_1 + (phase (pleft p) x_2 + if pmode p < 7 then 1 + 2 * x_3 else 0)) • 1 * Star.star (oprod (fun k => lt (W (7 + k)) (letter (pright p) x x_1 k)) 7) * oprod (lfac (pleft p) (pmode p) W x x_2 x_3) 7)
  · simp only [opv, star_sum, sum_mul]; simp only [lop, mul_sum, map_sum, Numerics.signs]; congr! 5
    --> a✝³ : x✝³ ∈ range 3;  a✝² : x✝² ∈ range (words (pright p));  a✝¹ : x✝¹ ∈ range (words (pleft p))
    --> a✝ : x✝ ∈ range (if pmode p < 7 then 2 else 1)  ⊢ (long)
    rw [pow_add I (3 * _), pow_mul, I_pow_three]; simp only [star_smul, smul_mul_smul, star_pow, star_def, conj_I]; simp only [smul_mul_assoc, one_mul]
  --> ⊢ … = -∑ x_1 ∈ range (pterms p), ∑ x_2 ∈ range (3 ^ tpairs (pfirst p + x_1)), ↑(tsize (pfirst p + x_1)) * s.ω (x x_1 x_2)
  · simp only [← mul_sum, ← map_sum, x2, s.ω_smul]; /-> ⊢ … = -∑ x ∈ range (pterms p), ↑(tsize (pfirst p + x)) * (-(-1) ^ tsign (pfirst p + x) * s.ω (oprod (fun k => dot (W (tslot (pfirst p + x) (2 * k) % 15)) (W (tslot (pfirst p + x) (2 * k + 1) % 15))) (tpairs (pfirst p + x)))) -/ simp
end Neel
end

/-! ## The sums of squares are nonnegative -/
noncomputable section
namespace Neel
set_option maxHeartbeats 800000
open Finset Complex
open Numerics (words phase letter rot act good gmul fam kind field site grams ops rows row shape vec turns weight parts mode slot used factor)
variable {A : Type} [Ring A] [StarRing A] [Algebra ℂ A] [StarModule ℂ A] {E v : ℝ}
def Gn (x : Z3) : ℝ := Numerics.green x.1.natAbs x.2.1.natAbs x.2.2.natAbs
lemma Gn_pnt (g x) : Gn (pnt g x) = Gn x := by
  have (a b c : ℕ) : Numerics.green b a c = Numerics.green a b c := by
    simp only [Numerics.green, mul_comm (Numerics.heatx _ b), and_left_comm (a := b = 0)]
  rcases g with ⟨_ | _, _ | _, _ | _, _ | _⟩ <;> simp [pnt, flp, Gn, this x.1.natAbs]
lemma Gn_symm (x y : Z3) : Gn (x - y) = Gn (y - x) := by rw [← neg_sub]; /-> ⊢ Gn (-(y - x)) = Gn (y - x) -/ simp only [Gn, Prod.fst_neg, Prod.snd_neg, Int.natAbs_neg]
variable (s : GS A Gn E v)
def pos (c : ℕ) : Z3 := ((c / 1024 : ℕ) - 16, (c / 32 % 32 : ℕ) - 16, (c % 32 : ℕ) - 16)
def gb (g : ℕ) : Bool × Bool × Bool × Bool := (g % 2 = 1, g / 2 % 2 = 1, g / 4 % 2 = 1, g / 8 % 2 = 1)
lemma good_iff {c} (h : good c = 1) (n : c ≠ 32767) : 1 < c / 1024 ∧ c / 1024 < 31 ∧ 1 < c / 32 % 32 ∧ c / 32 % 32 < 31 ∧ 1 < c % 32 ∧ c % 32 < 31 := by
  unfold good at h; split_ifs at h with a; /-> a : c = 32767 ∨ 1 < c / 1024 ∧ c / 1024 < 31 ∧ 1 < c / 32 % 32 ∧ c / 32 % 32 < 31 ∧ 1 < c % 32 ∧ c % 32 < 31;  h : 1 = 1 -/ exact a.resolve_left n
lemma pos_code {a b c : ℕ} (ha : a < 32) (hb : b < 32) (hc : c < 32) : pos (a * 1024 + b * 32 + c) = ((a : ℤ) - 16, (b : ℤ) - 16, (c : ℤ) - 16) := by
  simp only [pos, Prod.mk.injEq]; /-> ⊢ ↑((a * 1024 + b * 32 + c) / 1024) - 16 = ↑a - 16 ∧ ↑((a * 1024 + b * 32 + c) / 32 % 32) - 16 = ↑b - 16 ∧ ↑((a * 1024 + b * 32 + c) % 32) - 16 = ↑c - 16 -/ omega
lemma act_spec {c} (h : good c = 1) (n : c ≠ 32767) (g) : act g c ≠ 32767 ∧ act g c < 32768 ∧ pos (act g c) = pnt (gb g) (pos c) := by
  obtain ⟨a1, a2, b1, b2, c1, c2⟩ := good_iff h n
  --> a1 : 1 < c / 1024;  a2 : c / 1024 < 31;  b1 : 1 < c / 32 % 32;  b2 : c / 32 % 32 < 31
  --> c1 : 1 < c % 32;  c2 : c % 32 < 31
  have k (b : ℕ) {x : ℕ} (p : 1 < x) (q : x < 31) : Numerics.refl b x < 31 ∧ flp (b % 2 = 1) ((x : ℤ) - 16) = Numerics.refl b x - 16 := by
    simp only [Numerics.refl, flp, decide_eq_true_eq]; /-> ⊢ (if b % 2 = 1 then 32 - x else x) < 31 ∧ (if b % 2 = 1 then -(↑x - 16) else ↑x - 16) = ↑(if b % 2 = 1 then 32 - x else x) - 16 -/ split_ifs <;> omega
  obtain ⟨a, a'⟩ := k g a1 a2; obtain ⟨b, b'⟩ := k (g / 2) b1 b2; obtain ⟨d, d'⟩ := k (g / 4) c1 c2
  --> a : Numerics.refl g (c / 1024) < 31
  --> a' : flp (decide (g % 2 = 1)) (↑(c / 1024) - 16) = ↑(Numerics.refl g (c / 1024)) - 16
  --> b : Numerics.refl (g / 2) (c / 32 % 32) < 31
  --> b' : flp (decide (g / 2 % 2 = 1)) (↑(c / 32 % 32) - 16) = ↑(Numerics.refl (g / 2) (c / 32 % 32)) - 16
  --> d : Numerics.refl (g / 4) (c % 32) < 31
  --> d' : flp (decide (g / 4 % 2 = 1)) (↑(c % 32) - 16) = ↑(Numerics.refl (g / 4) (c % 32)) - 16
  simp only [act, if_neg n, pnt, gb, pos.eq_1 c, a', b', d', decide_eq_true_eq]
  split_ifs <;> exact ⟨by omega, by omega, pos_code (by omega) (by omega) (by omega)⟩
lemma pnt_mul {h g} (hh : h < 16) (hg : g < 16) (x : Z3) : pnt (gb h) (pnt (gb g) x) = pnt (gb (gmul h g)) x := by
  have : ∀ h < 16, ∀ g < 16, gb (gmul h g) = (xor (gb g).1 (bif (gb g).2.2.2 then (gb h).2.1 else (gb h).1),
    xor (gb g).2.1 (bif (gb g).2.2.2 then (gb h).1 else (gb h).2.1), xor (gb g).2.2.1 (gb h).2.2.1, xor (gb g).2.2.2 (gb h).2.2.2) := by decide +kernel
  have f (a b : Bool) (x : ℤ) : flp a (flp b x) = flp (xor b a) x := by cases a <;> cases b <;> simp [flp]
  rw [this h hh g hg]
  --> ⊢ pnt (gb h) (pnt (gb g) x) = pnt ((gb g).1 ^^ bif (gb g).2.2.2 then (gb h).2.1 else (gb h).1, (gb g).2.1 ^^ bif (gb g).2.2.2 then (gb h).1 else (gb h).2.1, (gb g).2.2.1 ^^ (gb h).2.2.1, (gb g).2.2.2 ^^ (gb h).2.2.2) x
  rcases gb h with ⟨a, b, c, _ | _⟩ <;> rcases gb g with ⟨a', b', c', _ | _⟩ <;> simp [pnt, f]
lemma pnt_zero (x : Z3) : pnt (gb 0) x = x := rfl
lemma par_nat (x : Z3) (k : ℕ) (h : (x.1 + x.2.1 + x.2.2) % 2 = k % 2) : par x = (-1) ^ k := by
  rw [par, (ZMod.intCast_eq_intCast_iff' _ k 2).2 h, Int.cast_natCast, sgn2, ZMod.val_natCast, ← neg_one_pow_eq_pow_mod_two]
lemma par_pnt (g x) : par (pnt g x) = par x := by simp only [← par_eq (L := 2) dvd_rfl, toSite_pnt, sub_pnt (L := 2) dvd_rfl]
lemma sign_eq (k) : Numerics.sign k = (-1) ^ k := by simp [Numerics.sign, neg_one_pow_eq_ite, Nat.even_iff]
def Vs (c : ℕ) : Fin 3 → A := if c = 32767 then s.n else s.σ (pos c)
def Vg (g c : ℕ) : Fin 3 → A := if c = 32767 then s.n else s.σ (pnt (gb g) (pos c))
lemma Vs_act {c} (h : good c = 1) (g) : Vs s (act g c) = Vg s g c := by
  by_cases n : c = 32767
  --> n : c = 32767
  · simp [Vs, Vg, act, n]
  --> n : ¬c = 32767
  · simp [Vs, Vg, n, act_spec h n g]

def GS.D : A →ₗ[ℂ] A := LinearMap.mulLeft ℂ s.H - LinearMap.mulRight ℂ s.H
lemma D_eq (a : A) : s.D a = s.H * a - a * s.H := rfl
lemma D_mul (a b : A) : s.D (a * b) = s.D a * b + a * s.D b := by simp only [D_eq]; /-> ⊢ s.H * (a * b) - a * b * s.H = (s.H * a - a * s.H) * b + a * (s.H * b - b * s.H) -/ noncomm_ring
lemma D_one : s.D 1 = 0 := by simp [D_eq]
lemma D_n (a) : s.D (s.n a) = 0 := by rw [D_eq, (s.n_comm _ _).eq, sub_self]
def GS.Loc : Subalgebra ℂ A where
  carrier := {a | a ∈ s.Bd ∧ s.D a ∈ s.Bd}
  mul_mem' a b := ⟨mul_mem a.1 b.1, by rw [D_mul]; /-> ⊢ s.D a✝ * b✝ + a✝ * s.D b✝ ∈ s.Bd -/ exact add_mem (mul_mem a.2 b.1) (mul_mem a.1 b.2)⟩
  add_mem' a b := ⟨add_mem a.1 b.1, by rw [map_add]; /-> ⊢ s.D a✝ + s.D b✝ ∈ s.Bd -/ exact add_mem a.2 b.2⟩
  algebraMap_mem' r := ⟨s.Bd.algebraMap_mem r, by simp [Algebra.algebraMap_eq_smul_one, D_one]⟩
lemma opv_loc (t g e) (c : ℕ → ℕ) : opv t (fun k => Vg s g (c k)) e ∈ s.Loc := by
  have (c : ℕ) (a : Fin 3) : Vg s g c a ∈ s.Loc := by
    unfold Vg; split_ifs
    --> h✝ : c = 32767  ⊢ s.n a ∈ s.Loc
    · exact ⟨s.n_bd a, by simp [D_n]⟩
    --> h✝ : ¬c = 32767  ⊢ s.σ (pnt (gb g) (pos c)) a ∈ s.Loc
    · refine ⟨s.σ_bd _ _, ?_⟩; rw [D_eq, s.H_σ]
      --> ⊢ ∑ d, (↑(Jd d) / 2 * I) • (s.σ (pnt (gb g) (pos c)) (a + 1) * s.σ (pnt (gb g) (pos c) + stp d) (a + 2) - s.σ (pnt (gb g) (pos c)) (a + 2) * s.σ (pnt (gb g) (pos c) + stp d) (a + 1)) ∈ s.Bd
      exact sum_mem fun d _ => s.Bd.smul_mem (sub_mem (mul_mem (s.σ_bd _ _) (s.σ_bd _ _)) (mul_mem (s.σ_bd _ _) (s.σ_bd _ _))) _
  refine sum_mem fun r _ => s.Loc.smul_mem (oprod_ind (· ∈ s.Loc) (one_mem _) (fun _ _ => mul_mem) fun k _ => ?_) _
  --> r : ℕ;  x✝¹ : r ∈ range (words t);  k : ℕ;  x✝ : k < 7
  --> ⊢ lt ((fun k => Vg s g (c k)) k) (letter t e r k) ∈ s.Loc
  unfold lt; /-> ⊢ (if letter t e r k = 1 then (fun k => Vg s g (c k)) k 0 else if letter t e r k = 2 then (fun k => Vg s g (c k)) k 1 else if letter t e r k = 3 then (fun k => Vg s g (c k)) k 2 else 1) ∈ s.Loc -/ split_ifs <;> simp [this]
lemma ω_swap (a b : A) : s.ω (star a * b) = s.ω (star b * a) := by rw [← s.ω_star]; /-> ⊢ s.ω (star (star a * b)) = s.ω (star b * a) -/ simp
lemma kkt {a : A} (h : a ∈ s.Loc) : 0 ≤ s.ω (star a * s.D a) := by
  rw [ω_swap]; /-> ⊢ 0 ≤ s.ω (star (s.D a) * a) -/ simpa [D_eq] using s.ir 0 (fun _ => zero_mem _) Empty 0 0 nofun a h.1 h.2
lemma stationary {a : A} (h : a ∈ s.Loc) : s.ω (s.D a) = 0 := by
  have (t : ℝ) := kkt s (add_mem h (s.Loc.smul_mem (one_mem _) (t : ℂ)))
  --> this : ∀ (t : ℝ), 0 ≤ s.ω (star (a + ↑t • 1) * s.D (a + ↑t • 1))
  simp only [map_add, map_smul, D_one, smul_zero, add_zero, star_add, star_smul, star_one, star_def, conj_ofReal, add_mul, smul_mul_assoc, one_mul, s.ω_smul] at this
  --> this : ∀ (t : ℝ), 0 ≤ s.ω (star a * s.D a) + t * s.ω (s.D a)
  by_contra n
  --> n : ¬s.ω (s.D a) = 0  ⊢ False
  have := this ((-1 - s.ω (star a * s.D a)) / s.ω (s.D a)); rw [div_mul_cancel₀ _ n] at this; /-> this : 0 ≤ s.ω (star a * s.D a) + (-1 - s.ω (star a * s.D a)) -/ linarith
lemma D_symm {a b : A} (ha : star a ∈ s.Loc) (hb : b ∈ s.Loc) : s.ω (star a * s.D b) = s.ω (star b * s.D a) := by
  have := stationary s (mul_mem ha hb)
  --> this : s.ω (s.D (star a * b)) = 0
  rw [D_mul, show s.D (star a) = -star (s.D a) by simp [D_eq, s.H_star], map_add, neg_mul, map_neg, ω_swap] at this; /-> this : -s.ω (star b * s.D a) + s.ω (star a * s.D b) = 0 -/ linarith
lemma opv_star_loc (t g e) (c : ℕ → ℕ) : star (opv t (fun k => Vg s g (c k)) e) ∈ s.Loc := by
  have (c : ℕ) (a : Fin 3) : star (Vg s g c a) ∈ s.Loc := by
    convert opv_loc s 0 g a fun _ => c
    --> ⊢ star (Vg s g c a) = opv 0 (fun k => Vg s g c) ↑a
    rw [show star (Vg s g c a) = Vg s g c a by unfold Vg; split_ifs; /-> h✝ : c = 32767  ⊢ star (s.n a) = s.n a -/ exacts [s.n_star _, s.σ_star _ _]]
    --> ⊢ Vg s g c a = opv 0 (fun k => Vg s g c) ↑a
    fin_cases a <;> simp [opv, words, phase, oprod, letter, lt]
  simp only [opv, star_sum, star_smul]
  --> ⊢ ∑ x ∈ range (words t), star (I ^ phase t x) • star (oprod (fun k => lt (Vg s g (c k)) (letter t e x k)) 7) ∈ s.Loc
  refine sum_mem fun r _ => s.Loc.smul_mem (oprod_ind (star · ∈ s.Loc) (by simp) (fun _ _ a b => by simpa using mul_mem b a) fun k _ => ?_) _
  --> r : ℕ;  x✝¹ : r ∈ range (words t);  k : ℕ;  x✝ : k < 7
  --> ⊢ star (lt (Vg s g (c k)) (letter t e r k)) ∈ s.Loc
  unfold lt; /-> ⊢ star (if letter t e r k = 1 then Vg s g (c k) 0 else if letter t e r k = 2 then Vg s g (c k) 1 else if letter t e r k = 3 then Vg s g (c k) 2 else 1) ∈ s.Loc -/ split_ifs <;> simp [this]
lemma opv_map (α : A →⋆ₐ[ℂ] A) (t W e) : α (opv t W e) = opv t (fun k a => α (W k a)) e := by
  simp only [opv, map_sum, map_smul, oprod_map, lt, apply_ite α, map_one]
def Fv (t : ℕ) (x : Z3) (e : ℕ) : A := (par x : ℂ) • opv t (fun k => if k = 0 then s.σ x else s.n) e - (v : ℂ) • opv t (fun _ => s.n) e
lemma infrared {t} (ht : t < 2) {ι : Type} [Fintype ι] (x : ι → Z3) (f : ι → ℝ) (hx : ∀ p, Within 7 (x p)) (O : ℕ → A) (hO : ∀ e, O e ∈ s.Loc) :
    0 ≤ ∑ e ∈ range 3, (s.ω (star (O e) * s.D (O e)) + 2 * s.ω (star (O e) * ∑ p, (f p : ℂ) • Fv s t (x p) e)) +
      (if t = 0 then 6 else 4) * ∑ p, ∑ q, f p * f q * Gn (x p - x q) := by
  have k (e : ℕ) (u : Fin 3 → A) (h1 : ∀ b, u b ∈ s.Sc ∧ star (u b) = u b ∧ ∀ a, Commute (u b) a)
      (h2 : ∀ x, Fv s t x e = ∑ b, u b * ((par x : ℂ) • s.σ x b - (v : ℂ) • s.n b)) :
      0 ≤ s.ω (star (O e) * s.D (O e)) + 2 * s.ω (star (O e) * ∑ p, (f p : ℂ) • Fv s t (x p) e) + (2 * ∑ p, ∑ q, f p * f q * Gn (x p - x q)) * s.ω (∑ b, u b * u b) := by
    have m := hO e
    --> m : O e ∈ s.Loc
    convert s.ir u (fun b => (h1 b).1) ι x f hx _ m.1 m.2 using 3
    --> ⊢ s.ω (star (O e) * s.D (O e)) = s.ω (star (s.H * O e - O e * s.H) * O e)
    · rw [← D_eq, ω_swap]
    --> ⊢ … = 2 * s.ω ((∑ p, ↑(f p) • ∑ b, u b * (↑(par (x p)) • s.σ (x p) b - ↑v • s.n b)) * O e)
    · congr 1; rw [← s.ω_star (_ * O e)]; congr 1
      --> ⊢ star (O e) * ∑ p, ↑(f p) • Fv s t (x p) e = star …
      simp only [h2, star_mul, star_smul, star_sum, star_sub, s.σ_star, s.n_star, (h1 _).2.1, star_def, conj_ofReal,
        map_pow, map_neg, conj_I, neg_neg, smul_mul_assoc, mul_smul_comm, ((h1 _).2.2 (_ - _)).eq]
  have c (a x b) := (s.n_comm a (s.σ x b)).eq
  --> c : ∀ (a : Fin 3) (x : Z3) (b : Fin 3), s.n a * s.σ x b = s.σ x b * s.n a
  have n := congrArg s.ω s.n_unit
  --> n : s.ω (∑ a, s.n a * s.n a) = s.ω 1
  simp only [sum_range_succ, sum_range_zero, Fin.sum_univ_three, map_add, s.ω_one] at k n ⊢
  --> k : ∀ (e : ℕ) (u : Fin 3 → A), … → (∀ (x : Z3), Fv s t x e = u 0 * (↑(par x) • s.σ x 0 - ↑v • s.n 0) + u 1 * (↑(par x) • s.σ x 1 - ↑v • s.n 1) + u 2 * (↑(par x) • s.σ x 2 - ↑v • s.n 2)) → 0 ≤ … + … * (s.ω (u 0 * u 0) + s.ω (u 1 * u 1) + s.ω (u 2 * u 2))
  --> n : s.ω (s.n 0 * s.n 0) + s.ω (s.n 1 * s.n 1) + s.ω (s.n 2 * s.n 2) = 1
  --> ⊢ 0 ≤ 0 + (s.ω (star (O 0) * s.D (O 0)) + 2 * s.ω (star (O 0) * ∑ p, ↑(f p) • Fv s t (x p) 0)) + (s.ω (star (O 1) * s.D (O 1)) + 2 * s.ω (star (O 1) * ∑ p, ↑(f p) • Fv s t (x p) 1)) + (s.ω (star (O 2) * s.D (O 2)) + 2 * s.ω (star (O 2) * ∑ p, ↑(f p) • Fv s t (x p) 2)) + …
  generalize ∑ p, ∑ q, f p * f q * Gn (x p - x q) = Q at *
  --> Q : ℝ;  k : ∀ (e : ℕ) (u : Fin 3 → A), … → … → 0 ≤ … + 2 * Q * …
  --> ⊢ 0 ≤ … + (if t = 0 then 6 else 4) * Q
  interval_cases t
  --> ht : 0 < 2
  --> k : ∀ (e : ℕ) (u : Fin 3 → A), … → (∀ (x : Z3), Fv s 0 x e = …) → 0 ≤ s.ω (star (O e) * s.D (O e)) + 2 * s.ω (star (O e) * ∑ p, ↑(f p) • Fv s 0 (x p) e) + …
  --> ⊢ 0 ≤ 0 + (s.ω (star (O 0) * s.D (O 0)) + 2 * s.ω (star (O 0) * ∑ p, ↑(f p) • Fv s 0 (x p) 0)) + (s.ω (star (O 1) * s.D (O 1)) + 2 * s.ω (star (O 1) * ∑ p, ↑(f p) • Fv s 0 (x p) 1)) + (s.ω (star (O 2) * s.D (O 2)) + 2 * s.ω (star (O 2) * ∑ p, ↑(f p) • Fv s 0 (x p) 2)) + (if 0 = 0 then 6 else 4) * Q
  · have a := k 0 ![1, 0, 0]; have b := k 1 ![0, 1, 0]; have d := k 2 ![0, 0, 1]
    specialize a ?_ ?_; rotate_left 2; specialize b ?_ ?_; rotate_left 2; specialize d ?_ ?_; rotate_left 2
    --> a : 0 ≤ s.ω (star (O 0) * s.D (O 0)) + 2 * s.ω (star (O 0) * ∑ p, ↑(f p) • Fv s 0 (x p) 0) + 2 * Q * (s.ω (![1, 0, 0] 0 * ![1, 0, 0] 0) + s.ω (![1, 0, 0] 1 * ![1, 0, 0] 1) + s.ω (![1, 0, 0] 2 * ![1, 0, 0] 2))
    --> b : 0 ≤ s.ω (star (O 1) * s.D (O 1)) + 2 * s.ω (star (O 1) * ∑ p, ↑(f p) • Fv s 0 (x p) 1) + 2 * Q * (s.ω (![0, 1, 0] 0 * ![0, 1, 0] 0) + s.ω (![0, 1, 0] 1 * ![0, 1, 0] 1) + s.ω (![0, 1, 0] 2 * ![0, 1, 0] 2))
    --> d : 0 ≤ s.ω (star (O 2) * s.D (O 2)) + 2 * s.ω (star (O 2) * ∑ p, ↑(f p) • Fv s 0 (x p) 2) + 2 * Q * (s.ω (![0, 0, 1] 0 * ![0, 0, 1] 0) + s.ω (![0, 0, 1] 1 * ![0, 0, 1] 1) + s.ω (![0, 0, 1] 2 * ![0, 0, 1] 2))
    · simp only [Matrix.cons_val, mul_zero, mul_one, map_zero, s.ω_one, if_true] at a b d ⊢; /-> a : 0 ≤ s.ω (star (O 0) * s.D (O 0)) + 2 * s.ω (star (O 0) * ∑ p, ↑(f p) • Fv s 0 (x p) 0) + 2 * Q * (1 + 0 + 0);  b : 0 ≤ s.ω (star (O 1) * s.D (O 1)) + 2 * s.ω (star (O 1) * ∑ p, ↑(f p) • Fv s 0 (x p) 1) + 2 * Q * (0 + 1 + 0);  d : 0 ≤ s.ω (star (O 2) * s.D (O 2)) + 2 * s.ω (star (O 2) * ∑ p, ↑(f p) • Fv s 0 (x p) 2) + 2 * Q * (0 + 0 + 1)  ⊢ 0 ≤ … + 6 * Q -/ linarith
    --> ⊢ ∀ (b : Fin 3), ![1, 0, 0] b ∈ s.Sc ∧ star (![1, 0, 0] b) = ![1, 0, 0] b ∧ ∀ (a : A), Commute (![1, 0, 0] b) a
    all_goals simp [Fin.forall_fin_succ, s.one_sc, Fv, opv, words, phase, oprod, letter, lt]
  --> ht : 1 < 2
  --> k : ∀ (e : ℕ) (u : Fin 3 → A), … → (∀ (x : Z3), Fv s 1 x e = …) → 0 ≤ s.ω (star (O e) * s.D (O e)) + 2 * s.ω (star (O e) * ∑ p, ↑(f p) • Fv s 1 (x p) e) + …
  --> ⊢ 0 ≤ 0 + (s.ω (star (O 0) * s.D (O 0)) + 2 * s.ω (star (O 0) * ∑ p, ↑(f p) • Fv s 1 (x p) 0)) + (s.ω (star (O 1) * s.D (O 1)) + 2 * s.ω (star (O 1) * ∑ p, ↑(f p) • Fv s 1 (x p) 1)) + (s.ω (star (O 2) * s.D (O 2)) + 2 * s.ω (star (O 2) * ∑ p, ↑(f p) • Fv s 1 (x p) 2)) + (if 1 = 0 then 6 else 4) * Q
  · have a := k 0 ![0, s.n 2, -s.n 1]; have b := k 1 ![-s.n 2, 0, s.n 0]; have d := k 2 ![s.n 1, -s.n 0, 0]
    specialize a ?_ ?_; rotate_left 2; specialize b ?_ ?_; rotate_left 2; specialize d ?_ ?_; rotate_left 2
    --> a : 0 ≤ s.ω (star (O 0) * s.D (O 0)) + 2 * s.ω (star (O 0) * ∑ p, ↑(f p) • Fv s 1 (x p) 0) + 2 * Q * (s.ω (![0, s.n 2, -s.n 1] 0 * ![0, s.n 2, -s.n 1] 0) + s.ω (![0, s.n 2, -s.n 1] 1 * ![0, s.n 2, -s.n 1] 1) + s.ω (![0, s.n 2, -s.n 1] 2 * ![0, s.n 2, -s.n 1] 2))
    --> b : 0 ≤ s.ω (star (O 1) * s.D (O 1)) + 2 * s.ω (star (O 1) * ∑ p, ↑(f p) • Fv s 1 (x p) 1) + 2 * Q * (s.ω (![-s.n 2, 0, s.n 0] 0 * ![-s.n 2, 0, s.n 0] 0) + s.ω (![-s.n 2, 0, s.n 0] 1 * ![-s.n 2, 0, s.n 0] 1) + s.ω (![-s.n 2, 0, s.n 0] 2 * ![-s.n 2, 0, s.n 0] 2))
    --> d : 0 ≤ s.ω (star (O 2) * s.D (O 2)) + 2 * s.ω (star (O 2) * ∑ p, ↑(f p) • Fv s 1 (x p) 2) + 2 * Q * (s.ω (![s.n 1, -s.n 0, 0] 0 * ![s.n 1, -s.n 0, 0] 0) + s.ω (![s.n 1, -s.n 0, 0] 1 * ![s.n 1, -s.n 0, 0] 1) + s.ω (![s.n 1, -s.n 0, 0] 2 * ![s.n 1, -s.n 0, 0] 2))
    · simp only [Matrix.cons_val, mul_zero, neg_mul_neg, map_zero, one_ne_zero, if_false] at a b d ⊢; /-> a : 0 ≤ … + 2 * Q * (0 + s.ω (s.n 2 * s.n 2) + s.ω (s.n 1 * s.n 1));  b : 0 ≤ … + 2 * Q * (s.ω (s.n 2 * s.n 2) + 0 + s.ω (s.n 0 * s.n 0));  d : 0 ≤ … + 2 * Q * (s.ω (s.n 1 * s.n 1) + s.ω (s.n 0 * s.n 0) + 0)  ⊢ 0 ≤ … + 4 * Q -/ linarith [congrArg (Q * ·) n]
    --> ⊢ ∀ (b : Fin 3), ![0, s.n 2, -s.n 1] b ∈ s.Sc ∧ star (![0, s.n 2, -s.n 1] b) = ![0, s.n 2, -s.n 1] b ∧ ∀ (a : A), Commute (![0, s.n 2, -s.n 1] b) a
    all_goals simp [Fin.forall_fin_succ, s.n_sc, s.n_star, s.n_comm, Fv, opv, words, phase, oprod, letter, lt, sum_range_succ, mul_sub, c]
    --> ⊢ ∀ (a a_1 b : ℤ), par (a, a_1, b) • (s.σ (a, a_1, b) 1 * s.n 2) + -(par (a, a_1, b) • (s.σ (a, a_1, b) 2 * s.n 1)) - (v • (s.n 1 * s.n 2) + -(v • (s.n 2 * s.n 1))) = par (a, a_1, b) • (s.σ (a, a_1, b) 1 * s.n 2) - v • (s.n 2 * s.n 1) + (-(par (a, a_1, b) • (s.σ (a, a_1, b) 2 * s.n 1)) + v • (s.n 1 * s.n 2))
    all_goals intros; rw [(s.n_comm _ (s.n _)).eq]; module

def OpsOK : Prop := grams < ops ∧ kind grams = 2 ∧ field grams = 0 ∧ ∀ i < ops, fam i < 8 ∧ (∀ k < 7, good (site i k) = 1) ∧ (i ≤ grams ∨ fam i % 4 = 3 ∧ field i = 0) ∧
  (field i = 0 ∨ fam i = kind i + 1 ∧ kind i < 2 ∧ site i 1 = 32767 ∧ (∀ d < 3, 8 < site i 0 / 32 ^ d % 32 ∧ site i 0 / 32 ^ d % 32 < 24) ∧ ∀ j < i, fam j ≠ fam i ∨ field j ≠ 0)
def Ov (i g e : ℕ) : A := if field i = 0 then opv (kind i) (fun k => Vg s g (site i k)) e else 0
def fl (i : ℕ) : ℝ := if field i = 0 then 0 else 1
def xp (i g : ℕ) : Z3 := pnt (gb g) (if field i = 0 then 0 else pos (site i 0))
def Lop (f : ℕ) : A →ₗ[ℂ] A := if f % 4 = 0 then .id else s.D
def left (f j h e : ℕ) : A := Lop s f (Ov s j h e) + (fl j : ℂ) • Fv s (f - 1) (xp j h) e
def ker (f j h i g : ℕ) : ℝ := ∑ e ∈ range 3, (s.ω (star (Ov s i g e) * left s f j h e) + fl i * s.ω (star (Ov s j h e) * Fv s (f - 1) (xp i g) e)) +
  (if f = 1 then 6 else 4) * (fl j * fl i * Gn (xp j h - xp i g))
lemma Ov_loc (i g e) : Ov s i g e ∈ s.Loc ∧ star (Ov s i g e) ∈ s.Loc := by unfold Ov; /-> ⊢ (if field i = 0 then opv (kind i) (fun k => Vg s g (site i k)) e else 0) ∈ s.Loc ∧ star (if field i = 0 then opv (kind i) (fun k => Vg s g (site i k)) e else 0) ∈ s.Loc -/ split_ifs <;> simp [opv_loc, opv_star_loc]
lemma ker_symm (f j h i g) : ker s f j h i g = ker s f i g j h := by
  have (e : ℕ) : s.ω (star (Ov s i g e) * Lop s f (Ov s j h e)) = s.ω (star (Ov s j h e) * Lop s f (Ov s i g e)) := by
    unfold Lop; split_ifs; /-> h✝ : f % 4 = 0  ⊢ s.ω (star (Ov s i g e) * LinearMap.id (Ov s j h e)) = s.ω (star (Ov s j h e) * LinearMap.id (Ov s i g e)) -/ exacts [ω_swap s _ _, D_symm s (Ov_loc s _ _ _).2 (Ov_loc s _ _ _).1]
  simp only [ker, left, mul_add, map_add, mul_smul_comm, s.ω_smul, this]
  rw [Gn_symm, mul_comm (fl j) (fl i)]; congr! 2; /-> a✝ : x✝ ∈ range 3  ⊢ s.ω (star (Ov s j h x✝) * (Lop s f) (Ov s i g x✝)) + fl j * s.ω (star (Ov s i g x✝) * Fv s (f - 1) (xp j h) x✝) + fl i * s.ω (star (Ov s j h x✝) * Fv s (f - 1) (xp i g) x✝) = s.ω (star (Ov s j h x✝) * (Lop s f) (Ov s i g x✝)) + fl i * s.ω (star (Ov s j h x✝) * Fv s (f - 1) (xp i g) x✝) + fl j * s.ω (star (Ov s i g x✝) * Fv s (f - 1) (xp j h) x✝) -/ ring
lemma ker_inv (f j i) {h g} (hh : h < 16) (hg : g < 16) : ker s f j h i (gmul h g) = ker s f j 0 i g := by
  obtain ⟨α, a1, a2, a3, a4⟩ := s.sym (gb h) 0
  --> α : A →⋆ₐ[ℂ] A;  a1 : ∀ (a : A), s.ω (α a) = s.ω a;  a2 : α s.H = s.H
  --> a3 : ∀ (x : Z3) (a : Fin 3), α (s.σ x a) = s.σ (pnt (gb h) x + 0) a
  --> a4 : ∀ (a : Fin 3), α (s.n a) = ↑(par 0) • s.n a
  simp only [add_zero, par_nat 0 0 rfl, pow_zero, ofReal_one, one_smul] at a3 a4
  --> a3 : ∀ (x : Z3) (a : Fin 3), α (s.σ x a) = s.σ (pnt (gb h) x) a
  --> a4 : ∀ (a : Fin 3), α (s.n a) = s.n a
  have o {g} (hg : g < 16) (i e) : Ov s i (gmul h g) e = α (Ov s i g e) := by
    unfold Ov; split_ifs
    --> h✝ : field i = 0
    --> ⊢ opv (kind i) (fun k => Vg s (gmul h g) (site i k)) e = α (opv (kind i) (fun k => Vg s g (site i k)) e)
    · rw [opv_map]; congr! 2; unfold Vg; /-> ⊢ (if site i x✝ = 32767 then s.n else s.σ (pnt (gb (gmul h g)) (pos (site i x✝)))) = fun a => α ((if site i x✝ = 32767 then s.n else s.σ (pnt (gb g) (pos (site i x✝)))) a) -/ split_ifs <;> simp [a3, a4, pnt_mul hh hg]
    --> h✝ : ¬field i = 0  ⊢ 0 = α 0
    · simp
  have x {g} (hg : g < 16) (i) : xp i (gmul h g) = pnt (gb h) (xp i g) := (pnt_mul hh hg _).symm
  have F (t x e) : Fv s t (pnt (gb h) x) e = α (Fv s t x e) := by
    simp only [Fv, map_sub, map_smul, opv_map, par_pnt, a4]; congr! 4; /-> ⊢ (if x✝ = 0 then s.σ (pnt (gb h) x) else s.n) = fun a => α ((if x✝ = 0 then s.σ x else s.n) a) -/ split_ifs <;> simp [a3, a4]
  have l (a) : Lop s f (α a) = α (Lop s f a) := by unfold Lop; /-> ⊢ (if f % 4 = 0 then LinearMap.id else s.D) (α a) = α ((if f % 4 = 0 then LinearMap.id else s.D) a) -/ split_ifs <;> simp [D_eq, a2]
  nth_rw 1 [← (by decide +kernel : ∀ h < 16, gmul h 0 = h) h hh]
  --> ⊢ ker s f j (gmul h 0) i (gmul h g) = ker s f j 0 i g
  simp only [ker, left, o hg, o (by omega : 0 < 16), x hg, x (by omega : 0 < 16), F, l, pnt_sub, Gn_pnt, ← map_star α, ← map_smul α, ← map_add α, ← map_mul α, a1]
lemma ker_pos (ok : OpsOK) (f : ℕ) {ι : Type} [Fintype ι] (i g : ι → ℕ) (hi : ∀ p, i p < ops ∧ fam (i p) = f) (c : ι → ℝ) :
    0 ≤ ∑ p, ∑ q, c p * c q * ker s f (i p) (g p) (i q) (g q) := by
  let O (e) := ∑ p, (c p : ℂ) • Ov s (i p) (g p) e
  have hO (e) : O e ∈ s.Loc := sum_mem fun p _ => s.Loc.smul_mem (Ov_loc s _ _ _).1 _
  have : ∑ p, ∑ q, c p * c q * ker s f (i p) (g p) (i q) (g q) = ∑ e ∈ range 3, (s.ω (star (O e) * Lop s f (O e)) +
      2 * s.ω (star (O e) * ∑ p, ((c p * fl (i p) : ℝ) : ℂ) • Fv s (f - 1) (xp (i p) (g p)) e)) +
      (if f = 1 then 6 else 4) * ∑ p, ∑ q, c p * fl (i p) * (c q * fl (i q)) * Gn (xp (i p) (g p) - xp (i q) (g q)) := by
    have k (e) (d : ι → ℝ) (a : ι → A) : s.ω (star (O e) * ∑ p, (d p : ℂ) • a p) = ∑ p, ∑ q, c q * d p * s.ω (star (Ov s (i q) (g q) e) * a p) := by
      rw [mul_sum]; /-> ⊢ s.ω (∑ i, star (O e) * ↑(d i) • a i) = ∑ p, ∑ q, c q * d p * s.ω (star (Ov s (i q) (g q) e) * a p) -/ simp only [O, star_sum, star_smul, star_def, conj_ofReal, sum_mul, smul_mul_smul, ← ofReal_mul, map_sum, s.ω_smul]
    have l (e) : Lop s f (O e) = ∑ p, (c p : ℂ) • Lop s f (Ov s (i p) (g p) e) := by simp only [O, map_sum, map_smul]
    have t (F : ι → ι → ℝ) : 2 * ∑ p, ∑ q, F p q = ∑ p, ∑ q, (F p q + F q p) := by simp only [sum_add_distrib]; /-> ⊢ 2 * ∑ p, ∑ q, F p q = ∑ p, ∑ q, F p q + ∑ x, ∑ x_1, F x_1 x -/ rw [two_mul, add_right_inj, sum_comm]
    simp only [l, k, t]
    --> ⊢ … = ∑ x ∈ range 3, (∑ p, ∑ q, c q * c p * s.ω (star (Ov s (i q) (g q) x) * (Lop s f) (Ov s (i p) (g p) x)) + ∑ p, ∑ q, (c q * (c p * fl (i p)) * s.ω (star (Ov s (i q) (g q) x) * Fv s (f - 1) (xp (i p) (g p)) x) + c p * (c q * fl (i q)) * s.ω (star (Ov s (i p) (g p) x) * Fv s (f - 1) (xp (i q) (g q)) x))) + …
    simp only [sum_range_succ, sum_range_zero, zero_add, ker, mul_sum, ← sum_add_distrib]; congr! 2
    --> x✝¹ : ι;  a✝¹ : x✝¹ ∈ univ;  x✝ : ι;  a✝ : x✝ ∈ univ  ⊢ (long)
    simp only [left, mul_add, map_add, mul_smul_comm, s.ω_smul]; ring
  rw [this]
  --> ⊢ 0 ≤ ∑ e ∈ range 3, (s.ω (star (O e) * (Lop s f) (O e)) + 2 * s.ω (star (O e) * ∑ p, ↑(c p * fl (i p)) • Fv s (f - 1) (xp (i p) (g p)) e)) + (if f = 1 then 6 else 4) * ∑ p, ∑ q, c p * fl (i p) * (c q * fl (i q)) * Gn (xp (i p) (g p) - xp (i q) (g q))
  by_cases hf : f = 1 ∨ f = 2
  --> hf : f = 1 ∨ f = 2
  · have := infrared s (t := f - 1) (by omega) (fun p => xp (i p) (g p)) (fun p => c p * fl (i p)) (fun p => by
      --> p : ι  ⊢ Within 7 (xp (i p) (g p))
      have : Within 7 (if field (i p) = 0 then 0 else pos (site (i p) 0)) := by
        split_ifs with h
        --> h : field (i p) = 0  ⊢ Within 7 0
        · simp [Within]
        --> h : ¬field (i p) = 0  ⊢ Within 7 (pos (site (i p) 0))
        obtain ⟨-, gd, -, a⟩ := ok.2.2.2 _ (hi p).1
        --> gd : ∀ k < 7, good (site (i p) k) = 1
        --> a : field (i p) = 0 ∨ fam (i p) = kind (i p) + 1 ∧ kind (i p) < 2 ∧ site (i p) 1 = 32767 ∧ (∀ d < 3, 8 < site (i p) 0 / 32 ^ d % 32 ∧ site (i p) 0 / 32 ^ d % 32 < 24) ∧ ∀ j < i p, fam j ≠ fam (i p) ∨ field j ≠ 0
        have a := (a.resolve_left h).2.2.2.1
        --> a : ∀ d < 3, 8 < site (i p) 0 / 32 ^ d % 32 ∧ site (i p) 0 / 32 ^ d % 32 < 24
        have := a 0 (by omega); have := a 1 (by omega); have := a 2 (by omega)
        --> this✝¹ : 8 < site (i p) 0 / 32 ^ 0 % 32 ∧ site (i p) 0 / 32 ^ 0 % 32 < 24
        --> this✝ : 8 < site (i p) 0 / 32 ^ 1 % 32 ∧ site (i p) 0 / 32 ^ 1 % 32 < 24
        --> this : 8 < site (i p) 0 / 32 ^ 2 % 32 ∧ site (i p) 0 / 32 ^ 2 % 32 < 24
        have := good_iff (gd 0 (by omega)) (by omega)
        --> this : 1 < site (i p) 0 / 1024 ∧ site (i p) 0 / 1024 < 31 ∧ 1 < site (i p) 0 / 32 % 32 ∧ site (i p) 0 / 32 % 32 < 31 ∧ 1 < site (i p) 0 % 32 ∧ site (i p) 0 % 32 < 31
        simp only [Within, pos, abs_le]; /-> ⊢ (-7 ≤ ↑(site (i p) 0 / 1024) - 16 ∧ ↑(site (i p) 0 / 1024) - 16 ≤ 7) ∧ (-7 ≤ ↑(site (i p) 0 / 32 % 32) - 16 ∧ ↑(site (i p) 0 / 32 % 32) - 16 ≤ 7) ∧ -7 ≤ ↑(site (i p) 0 % 32) - 16 ∧ ↑(site (i p) 0 % 32) - 16 ≤ 7 -/ omega
      unfold xp Within at *
      --> this✝ : … = ∑ e ∈ range 3, (s.ω (star (O e) * (Lop s f) (O e)) + 2 * s.ω (star (O e) * ∑ p, ↑(c p * fl (i p)) • Fv s (f - 1) (pnt (gb (g p)) (if field (i p) = 0 then 0 else pos (site (i p) 0))) e)) + (if f = 1 then 6 else 4) * ∑ p, ∑ q, c p * fl (i p) * (c q * fl (i q)) * Gn (pnt (gb (g p)) (if field (i p) = 0 then 0 else pos (site (i p) 0)) - pnt (gb (g q)) (if field (i q) = 0 then 0 else pos (site (i q) 0)))
      --> this : |….1| ≤ 7 ∧ |(if field (i p) = 0 then 0 else pos (site (i p) 0)).2.1| ≤ 7 ∧ |(if field (i p) = 0 then 0 else pos (site (i p) 0)).2.2| ≤ 7
      --> ⊢ |(pnt (gb (g p)) (if field (i p) = 0 then 0 else pos (site (i p) 0))).1| ≤ 7 ∧ |(pnt (gb (g p)) (if field (i p) = 0 then 0 else pos (site (i p) 0))).2.1| ≤ 7 ∧ |(pnt (gb (g p)) (if field (i p) = 0 then 0 else pos (site (i p) 0))).2.2| ≤ 7
      rcases gb (g p) with ⟨_ | _, _ | _, _ | _, _ | _⟩ <;> simp [pnt, flp, this]) O hO
    --> this : 0 ≤ ∑ e ∈ range 3, (s.ω (star (O e) * s.D (O e)) + …) + (if f - 1 = 0 then 6 else 4) * …
    rcases hf with rfl | rfl <;> exact this
  --> hf : ¬(f = 1 ∨ f = 2)
  · have z (p) : fl (i p) = 0 := if_pos ((ok.2.2.2 _ (hi p).1).2.2.2.resolve_right fun ⟨a, b, _⟩ => by have := (hi p).2; omega)
    simp only [z, mul_zero, zero_mul, ofReal_zero, zero_smul, sum_const_zero, map_zero, add_zero]
    --> ⊢ 0 ≤ ∑ x ∈ range 3, s.ω (star (O x) * (Lop s f) (O x))
    refine sum_nonneg fun e _ => ?_
    --> e : ℕ;  x✝ : e ∈ range 3  ⊢ 0 ≤ s.ω (star (O e) * (Lop s f) (O e))
    unfold Lop; split_ifs; /-> h✝ : f % 4 = 0  ⊢ 0 ≤ s.ω (star (O e) * LinearMap.id (O e)) -/ exacts [s.ω_pos _ (hO e).1, kkt s (hO e)]

open scoped MatrixOrder in
lemma psd_factor {n X} (h : Numerics.psd n X) (sy : ∀ a b, X a b = X b a) : ∃ B : Fin n → ℕ → ℝ, ∀ a < n, ∀ b < n, X a b = ∑ m, B m a * B m b := …  -- left out, as it's proved elsewhere
open Numerics (group groups fixes coset cosets leader) in
def CosetsOK : Prop := (∀ i < grams, group i < groups ∧ ∀ h < 16, fixes (group i) h = 0 ∨ ∀ k < 7, act h (site i k) = site i k) ∧
  ∀ a < groups, ∀ b < groups, ∀ g < 16, coset a b g 0 < cosets a b ∧ fixes a (coset a b g 1 % 16) ≠ 0 ∧ fixes b (coset a b g 2 % 16) ≠ 0 ∧
    gmul (coset a b g 1 % 16) (gmul (leader a b (coset a b g 0) % 16) (coset a b g 2 % 16)) = g
lemma ker_fix (ok : OpsOK) (co : CosetsOK) (f j h) {i g k} (hi : i < grams) (hg : g < 16) (hk : k < 16) (fx : Numerics.fixes (Numerics.group i) k ≠ 0) :
    ker s f j h i (gmul g k) = ker s f j h i g := by
  obtain ⟨-, gd, -, fi⟩ := ok.2.2.2 i (hi.trans ok.1)
  --> gd : ∀ k < 7, good (site i k) = 1
  --> fi : field i = 0 ∨ fam i = kind i + 1 ∧ kind i < 2 ∧ site i 1 = 32767 ∧ (∀ d < 3, 8 < site i 0 / 32 ^ d % 32 ∧ site i 0 / 32 ^ d % 32 < 24) ∧ ∀ j < i, fam j ≠ fam i ∨ field j ≠ 0
  have e {l} (hl : l < 7) (n : site i l ≠ 32767) : pnt (gb (gmul g k)) (pos (site i l)) = pnt (gb g) (pos (site i l)) := by
    rw [← pnt_mul hg hk, ← (act_spec (gd l hl) n k).2.2, ((co.1 i hi).2 k hk).resolve_left fx l hl]
  have o (c) : Ov s i (gmul g k) c = Ov s i g c := by
    refine if_congr .rfl (sum_congr rfl fun r _ => congrArg _ (oprod_congr fun l hl => ?_)) rfl
    --> r : ℕ;  x✝ : r ∈ range (words (kind i));  l : ℕ;  hl : l < 7
    --> ⊢ lt ((fun k_1 => Vg s (gmul g k) (site i k_1)) l) (letter (kind i) c r l) = lt ((fun k => Vg s g (site i k)) l) (letter (kind i) c r l)
    simp only [Vg]; split_ifs with n; rfl; /-> n : ¬site i l = 32767  ⊢ lt (s.σ (pnt (gb (gmul g k)) (pos (site i l)))) (letter (kind i) c r l) = lt (s.σ (pnt (gb g) (pos (site i l)))) (letter (kind i) c r l) -/ rw [e hl n]
  have x : xp i (gmul g k) = xp i g := by
    unfold xp; split_ifs with a
    --> a : field i = 0  ⊢ pnt (gb (gmul g k)) 0 = pnt (gb g) 0
    · simp only [(by decide : ∀ g, pnt g (0 : Z3) = 0)]
    --> a : ¬field i = 0  ⊢ pnt (gb (gmul g k)) (pos (site i 0)) = pnt (gb g) (pos (site i 0))
    · exact e (by omega) (by have := (fi.resolve_left a).2.2.2.1 0 (by omega); clear * - this; /-> this : 8 < site i 0 / 32 ^ 0 % 32 ∧ site i 0 / 32 ^ 0 % 32 < 24  ⊢ site i 0 ≠ 32767 -/ omega)
  simp only [ker, o, x]
lemma ker_coset (ok : OpsOK) (co : CosetsOK) (f) {j i} (hj : j < grams) (hi : i < grams) (w : ℕ → ℝ) : ∑ g ∈ range 16, w g * ker s f j 0 i g =
    ∑ g ∈ range (Numerics.cosets (Numerics.group j) (Numerics.group i)),
      (∑ h ∈ range 16, if Numerics.coset (Numerics.group j) (Numerics.group i) h 0 = g then w h else 0) * ker s f j 0 i (Numerics.turn i j g) := by
  simp only [sum_mul]; rw [sum_comm]; refine sum_congr rfl fun g hg => ?_
  --> g : ℕ;  hg : g ∈ range 16
  --> ⊢ w g * ker s f j 0 i g = ∑ x ∈ …, (if Numerics.coset (Numerics.group j) (Numerics.group i) g 0 = x then w g else 0) * ker s f j 0 i (Numerics.turn i j x)
  obtain ⟨a, b, c, d⟩ := co.2 _ (co.1 j hj).1 _ (co.1 i hi).1 g (mem_range.1 hg)
  --> a : Numerics.coset (Numerics.group j) (Numerics.group i) g 0 < Numerics.cosets (Numerics.group j) (Numerics.group i)
  --> b : Numerics.fixes (Numerics.group j) (Numerics.coset (Numerics.group j) (Numerics.group i) g 1 % 16) ≠ 0
  --> c : Numerics.fixes (Numerics.group i) (Numerics.coset (Numerics.group j) (Numerics.group i) g 2 % 16) ≠ 0
  --> d : gmul (Numerics.coset (Numerics.group j) (Numerics.group i) g 1 % 16) (gmul (Numerics.leader (Numerics.group j) (Numerics.group i) (Numerics.coset (Numerics.group j) (Numerics.group i) g 0) % 16) (Numerics.coset (Numerics.group j) (Numerics.group i) g 2 % 16)) = g
  have m (x : ℕ) : x % 16 < 16 := Nat.mod_lt _ (by norm_num)
  have z := ker_fix s ok co f i (g := 0) (h := g) hj (by norm_num) (m _) b
  --> z : ker s f i g j (gmul 0 (Numerics.coset (Numerics.group j) (Numerics.group i) g 1 % 16)) = ker s f i g j 0
  rw [(by decide +kernel : ∀ h < 16, gmul 0 h = h) _ (m _)] at z
  --> z : ker s f i g j (Numerics.coset (Numerics.group j) (Numerics.group i) g 1 % 16) = ker s f i g j 0
  rw [sum_eq_single_of_mem _ (mem_range.2 a) fun _ _ n => by rw [if_neg n.symm, zero_mul], if_pos rfl, Numerics.turn, ← ker_fix s ok co f j 0 hi (m _) (m _) c,
    ← ker_inv s f j i (m (Numerics.coset (Numerics.group j) (Numerics.group i) g 1)) ((by decide +kernel : ∀ h < 16, ∀ g < 16, gmul h g < 16) _ (m _) _ (m _)), d, ker_symm, ← z, ker_symm]
theorem gram_pos (ok : OpsOK) (co : CosetsOK) (hX : ∀ l < 10, ∀ f < 8, Numerics.psd (Numerics.dim f l) fun a b => Numerics.X f l a b)
    (hr : ∀ i < grams, ∀ l < 10, row i l + rows i l ≤ Numerics.dim (fam i) l) {t : ℝ} (ht : 0 ≤ t) :
    0 ≤ ∑ i ∈ range grams, ∑ j ∈ range ops, ∑ g ∈ range (turns i j), weight i j g * (t ^ (fam j / 4) * ker s (fam j) j 0 i (Numerics.turn i j g)) := by
  have sy (f l a b) : Numerics.X f l a b = Numerics.X f l b a := by simp only [Numerics.X, max_comm, min_comm]
  let R (i l) := range (rows i l) ×ˢ range 16
  let T (f l j i) := ∑ a ∈ R j l, ∑ b ∈ R i l, Numerics.X f l (row j l + a.1) (row i l + b.1) * (vec (shape j l a.1) a.2 * vec (shape i l b.1) b.2 * ker s f j a.2 i b.2)
  have T1 (f l j i) : T f l j i = T f l i j := by simp only [T]; rw [sum_comm]; congr! 2; rw [sy, ker_symm]; /-> x✝¹ : ℕ × ℕ;  a✝¹ : x✝¹ ∈ R i l;  x✝ : ℕ × ℕ;  a✝ : x✝ ∈ R j l  ⊢ Numerics.X f l (row i l + x✝¹.1) (row j l + x✝.1) * (vec (shape j l x✝.1) x✝.2 * vec (shape i l x✝¹.1) x✝¹.2 * ker s f i x✝¹.2 j x✝.2) = Numerics.X f l (row i l + x✝¹.1) (row j l + x✝.1) * (vec (shape i l x✝¹.1) x✝¹.2 * vec (shape j l x✝.1) x✝.2 * ker s f i x✝¹.2 j x✝.2) -/ ring
  have T2 (f j i) : ∑ g ∈ range 16, Numerics.gram f j i g * ker s f j 0 i g = ∑ l ∈ range 10, T f l j i := by
    simp only [Numerics.gram, sum_mul, T, R, sum_product]
    rw [sum_comm]; congr! 1 with l; rw [sum_comm]; congr! 1 with a; rw [sum_comm, sum_comm (s := range 16)]; congr! 1 with b
    --> l : ℕ;  a✝² : l ∈ range 10;  a : ℕ;  a✝¹ : a ∈ range (rows j l);  b : ℕ;  a✝ : b ∈ range (rows i l)
    --> ⊢ ∑ x ∈ range 16, Numerics.X f l (row j l + a) (row i l + b) * Numerics.overlap (shape j l a) (shape i l b) x * ker s f j 0 i x = ∑ x ∈ range 16, ∑ x_1 ∈ range 16, Numerics.X f l (row j l + a) (row i l + b) * (vec (shape j l a) x * vec (shape i l b) x_1 * ker s f j x i x_1)
    simp only [Numerics.overlap, mul_sum, sum_mul]; rw [sum_comm]; refine sum_congr rfl fun h hh => ?_
    --> h : ℕ;  hh : h ∈ range 16
    --> ⊢ ∑ x ∈ range 16, … * (vec (shape j l a) h * vec (shape i l b) (gmul h x)) * ker s f j 0 i x = ∑ x ∈ range 16, … * (vec (shape j l a) h * vec (shape i l b) x * ker s f j h i x)
    obtain ⟨p, q⟩ := (by decide +kernel : ∀ h ∈ range 16, (range 16).image (gmul h) = range 16 ∧ ∀ a ∈ range 16, ∀ b ∈ range 16, gmul h a = gmul h b → a = b) h hh
    --> p : image (gmul h) (range 16) = range 16
    --> q : ∀ a ∈ range 16, ∀ b ∈ range 16, gmul h a = gmul h b → a = b
    conv_rhs => rw [← p, sum_image fun a ha b hb => q a ha b hb]
    --> ⊢ … = ∑ x ∈ range 16, … * (vec (shape j l a) h * vec (shape i l b) (gmul h x) * ker s f j h i (gmul h x))
    refine sum_congr rfl fun g hg => ?_
    --> g : ℕ;  hg : g ∈ range 16
    --> ⊢ … * (vec (shape j l a) h * vec (shape i l b) (gmul h g)) * ker s f j 0 i g = … * (vec (shape j l a) h * vec (shape i l b) (gmul h g) * ker s f j h i (gmul h g))
    rw [ker_inv s f j i (mem_range.1 hh) (mem_range.1 hg)]; /-> ⊢ … = … * (… * ker s f j 0 i g) -/ ring
  have T3 (f) (hf : f < 8) (l) (hl : l < 10) : 0 ≤ ∑ j ∈ range grams with fam j = f, ∑ i ∈ range grams with fam i = f, T f l j i := by
    obtain ⟨B, hB⟩ := psd_factor (hX l hl f hf) (sy f l)
    --> B : Fin (Numerics.dim f l) → ℕ → ℝ
    --> hB : ∀ a < Numerics.dim f l, ∀ b < Numerics.dim f l, Numerics.X f l a b = ∑ m, B m a * B m b
    let S := {j ∈ range grams | fam j = f}.sigma (R · l)
    have hS (p : S) : p.1.1 < ops ∧ fam p.1.1 = f ∧ row p.1.1 l + p.1.2.1 < Numerics.dim f l := by
      have := p.2; simp only [S, R, mem_sigma, mem_filter, mem_product, mem_range] at this
      --> this : ((↑p).fst < grams ∧ fam (↑p).fst = f) ∧ (↑p).snd.1 < rows (↑p).fst l ∧ (↑p).snd.2 < 16
      have a := hr _ this.1.1 l hl; rw [this.1.2] at a; have := ok.1; /-> a : row (↑p).fst l + rows (↑p).fst l ≤ Numerics.dim f l;  this : grams < ops -/ omega
    refine (sum_nonneg (s := univ) fun m _ => ker_pos s ok f (fun p : S => p.1.1) (·.1.2.2) (fun p => ⟨(hS p).1, (hS p).2.1⟩)
      fun p => B m (row p.1.1 l + p.1.2.1) * vec (shape p.1.1 l p.1.2.1) p.1.2.2).trans_eq ?_
    --> ⊢ ∑ i, ∑ p, ∑ q, B i (row (↑p).fst l + (↑p).snd.1) * vec (shape (↑p).fst l (↑p).snd.1) (↑p).snd.2 * (B i (row (↑q).fst l + (↑q).snd.1) * vec (shape (↑q).fst l (↑q).snd.1) (↑q).snd.2) * ker s f (↑p).fst (↑p).snd.2 (↑q).fst (↑q).snd.2 = …
    trans ∑ p ∈ S, ∑ q ∈ S, Numerics.X f l (row p.1 l + p.2.1) (row q.1 l + q.2.1) * (vec (shape p.1 l p.2.1) p.2.2 * vec (shape q.1 l q.2.1) q.2.2 * ker s f p.1 p.2.2 q.1 q.2.2)
    --> ⊢ … = ∑ p ∈ S, ∑ q ∈ S, Numerics.X f l (row p.fst l + p.snd.1) (row q.fst l + q.snd.1) * (vec (shape p.fst l p.snd.1) p.snd.2 * vec (shape q.fst l q.snd.1) q.snd.2 * ker s f p.fst p.snd.2 q.fst q.snd.2)
    · rw [← sum_comm_cycle]; simp only [← sum_coe_sort S]; refine sum_congr rfl fun p _ => sum_congr rfl fun q _ => ?_
      --> p : ↥S;  x✝¹ : p ∈ univ;  q : ↥S;  x✝ : q ∈ univ
      --> ⊢ ∑ z, B z (row (↑p).fst l + (↑p).snd.1) * … * (B z (row (↑q).fst l + (↑q).snd.1) * …) * … = Numerics.X f l (row (↑p).fst l + (↑p).snd.1) (row (↑q).fst l + (↑q).snd.1) * (vec (shape (↑p).fst l (↑p).snd.1) (↑p).snd.2 * vec (shape (↑q).fst l (↑q).snd.1) (↑q).snd.2 * ker s f (↑p).fst (↑p).snd.2 (↑q).fst (↑q).snd.2)
      rw [hB _ (hS p).2.2 _ (hS q).2.2, sum_mul]; congr! 1; /-> x✝ : Fin (Numerics.dim f l);  a✝ : x✝ ∈ univ  ⊢ B x✝ (row (↑p).fst l + (↑p).snd.1) * … * (B x✝ (row (↑q).fst l + (↑q).snd.1) * …) * … = B x✝ (row (↑p).fst l + (↑p).snd.1) * B x✝ (row (↑q).fst l + (↑q).snd.1) * … -/ ring
    --> ⊢ ∑ p ∈ S, ∑ q ∈ S, Numerics.X f l (row p.fst l + p.snd.1) (row q.fst l + q.snd.1) * (vec (shape p.fst l p.snd.1) p.snd.2 * vec (shape q.fst l q.snd.1) q.snd.2 * ker s f p.fst p.snd.2 q.fst q.snd.2) = …
    · simp only [S, sum_sigma]; /-> ⊢ ∑ x ∈ range grams with fam x = f, ∑ x_1 ∈ R x l, ∑ x_2 ∈ range grams with fam x_2 = f, ∑ x_3 ∈ R x_2 l, Numerics.X f l (row x l + x_1.1) (row x_2 l + x_3.1) * (vec (shape x l x_1.1) x_1.2 * vec (shape x_2 l x_3.1) x_3.2 * ker s f x x_1.2 x_2 x_3.2) = … -/ exact sum_congr rfl fun _ _ => sum_comm
  let U (j i) := if fam j = fam i then t ^ (fam i / 4) * ∑ l ∈ range 10, T (fam i) l j i else 0
  have U1 (j i) : U j i = U i j := by simp only [U, eq_comm (a := fam i)]; split_ifs with h; simp only [h, T1 _ _ j i]; /-> h : ¬fam j = fam i  ⊢ 0 = 0 -/ rfl
  have U2 (n) : ∑ i ∈ range n, ∑ j ∈ range n, U j i = ∑ i ∈ range n, (∑ j ∈ range i, 2 * U j i + U i i) := by
    induction n with
    --> ⊢ ∑ i ∈ range 0, ∑ j ∈ range 0, U j i = ∑ i ∈ range 0, (∑ j ∈ range i, 2 * U j i + U i i)
    | zero => rfl
    --> ih : ∑ i ∈ range n, ∑ j ∈ range n, U j i = ∑ i ∈ range n, (∑ j ∈ range i, 2 * U j i + U i i)
    --> ⊢ ∑ i ∈ range (n + 1), ∑ j ∈ range (n + 1), U j i = ∑ i ∈ range (n + 1), (∑ j ∈ range i, 2 * U j i + U i i)
    | succ n ih => simp only [sum_range_succ, sum_add_distrib, ih, ← mul_sum, U1 n]; /-> ⊢ 2 * ∑ i ∈ range n, ∑ i_1 ∈ range i, U i_1 i + ∑ x ∈ range n, U x x + ∑ j ∈ range n, U j n + (∑ j ∈ range n, U j n + U n n) = 2 * (∑ i ∈ range n, ∑ i_1 ∈ range i, U i_1 i + ∑ j ∈ range n, U j n) + (∑ x ∈ range n, U x x + U n n) -/ ring
  have U3 : 0 ≤ ∑ i ∈ range grams, ∑ j ∈ range grams, U j i := by
    rw [← sum_fiberwise_of_maps_to (g := fam) (t := range 8) fun i hi => mem_range.2 (ok.2.2.2 i ((mem_range.1 hi).trans ok.1)).1]
    --> ⊢ 0 ≤ ∑ j ∈ range 8, ∑ i ∈ range grams with fam i = j, ∑ j ∈ range grams, U j i
    refine sum_nonneg fun f hf => (mul_nonneg (pow_nonneg ht (f / 4)) (sum_nonneg fun l hl => T3 f (mem_range.1 hf) l (mem_range.1 hl))).trans_eq ?_
    --> f : ℕ;  hf : f ∈ range 8
    --> ⊢ t ^ (f / 4) * ∑ i ∈ range 10, ∑ j ∈ range grams with fam j = f, ∑ i_1 ∈ range grams with fam i_1 = f, T f i j i_1 = ∑ i ∈ range grams with fam i = f, ∑ j ∈ range grams, U j i
    rw [← sum_comm_cycle, sum_comm, mul_sum]; refine sum_congr rfl fun i hi => ?_
    --> i : ℕ;  hi : i ∈ {i ∈ range grams | fam i = f}
    --> ⊢ t ^ (f / 4) * ∑ x ∈ range grams with fam x = f, ∑ z ∈ range 10, T f z x i = ∑ j ∈ range grams, U j i
    rw [mul_sum, sum_filter]; /-> ⊢ (∑ a ∈ range grams, if fam a = f then t ^ (f / 4) * ∑ z ∈ range 10, T f z a i else 0) = ∑ j ∈ range grams, U j i -/ simp only [U, (mem_filter.1 hi).2]
  rw [U2] at U3; refine U3.trans_eq (sum_congr rfl fun i hi => ?_)
  --> U3 : 0 ≤ ∑ i ∈ range grams, (∑ j ∈ range i, 2 * U j i + U i i);  i : ℕ;  hi : i ∈ range grams
  --> ⊢ ∑ j ∈ range i, 2 * U j i + U i i = …
  rw [mem_range] at hi
  --> hi : i < grams
  have k (j) (hj : j ≤ i) : ∑ g ∈ range (turns i j), weight i j g * (t ^ (fam j / 4) * ker s (fam j) j 0 i (Numerics.turn i j g)) = (if j = i then 1 else 2) * U j i := by
    simp only [turns, weight, hi, hj, if_true, true_and, U, ← T2, ker_coset s ok co _ (hj.trans_lt hi) hi]
    by_cases h : fam j = fam i
    --> h : fam j = fam i  ⊢ (long)
    · simp only [h, if_true, mul_sum (range (Numerics.cosets _ _))]; congr! 1; /-> a✝ : x✝ ∈ range (Numerics.cosets (Numerics.group j) (Numerics.group i))  ⊢ (long) -/ ring
    --> h : ¬fam j = fam i  ⊢ (long)
    · simp [h]
  rw [← sum_subset (s₁ := range (i + 1)) (s₂ := range ops) (range_mono (hi.trans ok.1)) fun j _ h => by rw [turns, if_pos hi, if_neg fun a => h (mem_range.2 (Nat.lt_succ_of_le a.1)), sum_range_zero],
    sum_range_succ, k i le_rfl, if_pos rfl, one_mul, add_left_inj]
  --> ⊢ ∑ j ∈ range i, 2 * U j i = ∑ x ∈ range i, ∑ g ∈ range (turns i x), weight i x g * (t ^ (fam x / 4) * ker s (fam x) x 0 i (Numerics.turn i x g))
  exact sum_congr rfl fun j hj => by rw [k j (mem_range.1 hj).le, if_neg (mem_range.1 hj).ne]

lemma oprod_slot (f : ℕ → A) {m n} (h : m < n) : ∃ a b, ∀ y, oprod (fun k => if k = m then y else f k) n = a * y * b := by
  induction n, h using Nat.le_induction with
  --> ⊢ ∃ a b, ∀ (y : A), oprod (fun k => if k = m then y else f k) m.succ = a * y * b
  | base => exact ⟨oprod f m, 1, fun y => by rw [oprod, if_pos rfl, oprod_congr fun k h => if_neg h.ne, mul_one]⟩
  --> h : m.succ ≤ n;  ih : ∃ a b, ∀ (y : A), oprod (fun k => if k = m then y else f k) n = a * y * b
  --> ⊢ ∃ a b, ∀ (y : A), oprod (fun k => if k = m then y else f k) (n + 1) = a * y * b
  | succ n h ih => obtain ⟨a, b, e⟩ := ih; /-> a b : A;  e : ∀ (y : A), oprod (fun k => if k = m then y else f k) n = a * y * b -/ exact ⟨a, b * f n, fun y => by rw [oprod, e, if_neg (by omega), mul_assoc]⟩
lemma D_oprod (f : ℕ → A) (n) : s.D (oprod f n) = ∑ m ∈ range n, oprod (fun k => if k = m then s.D (f m) else f k) n := by
  induction n with
  --> ⊢ s.D (oprod f 0) = ∑ m ∈ range 0, oprod (fun k => if k = m then s.D (f m) else f k) 0
  | zero => exact D_one s
  | succ n ih =>
    --> ih : s.D (oprod f n) = ∑ m ∈ range n, oprod (fun k => if k = m then s.D (f m) else f k) n
    --> ⊢ s.D (oprod f (n + 1)) = ∑ m ∈ range (n + 1), oprod (fun k => if k = m then s.D (f m) else f k) (n + 1)
    simp only [oprod, D_mul, ih, sum_range_succ, sum_mul, if_true]; congr 1
    --> ⊢ ∑ i ∈ range n, oprod (fun k => if k = i then s.D (f i) else f k) n * f n = ∑ m ∈ range n, oprod … n * if n = m then s.D (f m) else f n
    · exact sum_congr rfl fun m h => by rw [if_neg (mem_range.1 h).ne']
    --> ⊢ oprod f n * s.D (f n) = oprod (fun k => if k = n then s.D (f n) else f k) n * s.D (f n)
    · rw [oprod_congr (f := fun k => if k = n then _ else f k) fun k h => if_neg h.ne]
lemma D_lt {c} (h : good c = 1) (n : c ≠ 32767) (a) : s.D (lt (Vs s c) a) = ∑ d ∈ range 6, ∑ z ∈ range 2,
    ((((if d < 4 then 1 else interlayer) / 2 : ℝ) : ℂ) * I ^ (1 + 2 * z)) • (lt (Vs s c) (rot a (1 + z)) * lt (Vs s (Numerics.near d c)) (rot a (2 - z))) := by
  have := good_iff h n
  --> this : 1 < c / 1024 ∧ c / 1024 < 31 ∧ 1 < c / 32 % 32 ∧ c / 32 % 32 < 31 ∧ 1 < c % 32 ∧ c % 32 < 31
  have k (d : Fin 6) : Vs s (Numerics.near d c) = s.σ (pos c + stp d) ∧ (if d.1 < 4 then 1 else interlayer) = Jd d := by
    refine ⟨?_, by fin_cases d <;> rfl⟩
    --> ⊢ Vs s (Numerics.near (↑d) c) = s.σ (pos c + stp d)
    rw [Vs, if_neg (by unfold Numerics.near; split_ifs <;> omega)]; congr 1
    --> ⊢ pos (Numerics.near (↑d) c) = pos c + stp d
    have e : (stp d : Z3) = if d.1 = 0 then (1, 0, 0) else if d.1 = 1 then (-1, 0, 0) else if d.1 = 2 then (0, 1, 0) else if d.1 = 3 then (0, -1, 0) else
      if d.1 = 4 then (0, 0, 1) else (0, 0, -1) := by fin_cases d <;> rfl
    rw [e]; unfold Numerics.near; /-> ⊢ pos (if ↑d = 0 then c + 1024 else if ↑d = 1 then c - 1024 else if ↑d = 2 then c + 32 else if ↑d = 3 then c - 32 else if ↑d = 4 then c + 1 else c - 1) = pos c + if ↑d = 0 then (1, 0, 0) else if ↑d = 1 then (-1, 0, 0) else if ↑d = 2 then (0, 1, 0) else if ↑d = 3 then (0, -1, 0) else if ↑d = 4 then (0, 0, 1) else (0, 0, -1) -/ split_ifs <;> simp only [pos, Prod.mk_add_mk, Prod.mk.injEq] <;> omega
  rw [sum_range]; simp only [k, show Vs s c = _ from if_neg n, sum_range_succ, sum_range_zero]
  --> ⊢ s.D (lt (s.σ (pos c)) a) = ∑ x, (0 + (↑(Jd x / 2) * I ^ (1 + 2 * 0)) • (lt (s.σ (pos c)) (rot a (1 + 0)) * lt (s.σ (pos c + stp x)) (rot a (2 - 0))) + (↑(Jd x / 2) * I ^ (1 + 2 * 1)) • (lt (s.σ (pos c)) (rot a (1 + 1)) * lt (s.σ (pos c + stp x)) (rot a (2 - 1))))
  obtain h | rfl | rfl | rfl : (a = 0 ∨ 3 < a) ∨ a = 1 ∨ a = 2 ∨ a = 3 := by omega
  · rw [lt, if_neg (by omega), if_neg (by omega), if_neg (by omega)]; /-> ⊢ s.D 1 = ∑ x, (0 + (↑(Jd x / 2) * I ^ (1 + 2 * 0)) • (lt (s.σ (pos c)) (rot a (1 + 0)) * lt (s.σ (pos c + stp x)) (rot a (2 - 0))) + (↑(Jd x / 2) * I ^ (1 + 2 * 1)) • (lt (s.σ (pos c)) (rot a (1 + 1)) * lt (s.σ (pos c + stp x)) (rot a (2 - 1)))) -/ simp [rot, h, D_one]
  --> ⊢ s.D (lt (s.σ (pos c)) 1) = ∑ x, (0 + (↑(Jd x / 2) * I ^ (1 + 2 * 0)) • (lt (s.σ (pos c)) (rot 1 (1 + 0)) * lt (s.σ (pos c + stp x)) (rot 1 (2 - 0))) + (↑(Jd x / 2) * I ^ (1 + 2 * 1)) • (lt (s.σ (pos c)) (rot 1 (1 + 1)) * lt (s.σ (pos c + stp x)) (rot 1 (2 - 1))))
  all_goals simp [rot, lt, D_eq, s.H_σ, smul_sub, ← sub_eq_add_neg]
theorem left_eq (ok : OpsOK) (hJ : Numerics.J = interlayer) (i g e) {j} (hj : j < ops) : (((Numerics.V - v) ^ (fam j / 4) : ℝ) : ℂ) • left s (fam j) j 0 e =
    ∑ w ∈ range (parts j), ((if used j w = 1 then factor j w 0 + (Numerics.V - v) * factor j w 1 else 0 : ℝ) : ℂ) • lop (kind j) (mode j w) (fun k => Vs s (slot i j g w k)) e := by
  obtain ⟨f8, gd, -, hf⟩ := ok.2.2.2 j hj
  --> f8 : fam j < 8;  gd : ∀ k < 7, good (site j k) = 1
  --> hf : field j = 0 ∨ fam j = kind j + 1 ∧ kind j < 2 ∧ site j 1 = 32767 ∧ (∀ d < 3, 8 < site j 0 / 32 ^ d % 32 ∧ site j 0 / 32 ^ d % 32 < 24) ∧ ∀ j_1 < j, fam j_1 ≠ fam j ∨ field j_1 ≠ 0
  have plain (t) (W W' : ℕ → Fin 3 → A) (h : ∀ k < 7, W k = W' k) : lop t 7 W e = opv t W' e := by
    simp only [lop, opv, lt_irrefl, if_false, sum_range_one, add_zero]; congr! 2
    --> a✝ : x✝ ∈ range (words t)
    --> ⊢ oprod (lfac t 7 W e x✝ 0) 7 = oprod (fun k => lt (W' k) (letter t e x✝ k)) 7
    exact oprod_congr fun k hk => by rw [lfac, if_neg hk.ne, h k hk]
  by_cases h : field j = 0; swap
  --> h : ¬field j = 0
  · obtain ⟨a, b, c, d, -⟩ := hf.resolve_left h
    --> a : fam j = kind j + 1;  b : kind j < 2;  c : site j 1 = 32767
    --> d : ∀ d < 3, 8 < site j 0 / 32 ^ d % 32 ∧ site j 0 / 32 ^ d % 32 < 24
    have n : site j 0 ≠ 32767 := by have := d 0 (by omega); /-> this : 8 < site j 0 / 32 ^ 0 % 32 ∧ site j 0 / 32 ^ 0 % 32 < 24 -/ omega
    have p : par (pos (site j 0)) = Numerics.sign (site j 0 / 1024 + site j 0 / 32 % 32 + site j 0 % 32) := by
      rw [sign_eq]; apply par_nat; simp only [pos]; /-> ⊢ (↑(site j 0 / 1024) - 16 + (↑(site j 0 / 32 % 32) - 16) + (↑(site j 0 % 32) - 16)) % 2 = ↑… % 2 -/ omega
    have q : parts j = 2 := if_pos h
    simp only [q, mode, sum_range_succ, show ¬2 = 42 by omega, if_false, plain _ _ _ fun _ _ => rfl, a]
    interval_cases kind j <;>
      simp [left, Ov, h, fl, xp, pnt_zero, Fv, used, mode, q, factor, opv, words, phase, oprod, letter, slot, c, Vs, n, p, show ∀ W : Fin 3 → A, lt W 0 = 1 from fun _ => rfl] <;> module
  --> h : field j = 0
  have sl (w) {k} (hk : k < 7) : Vs s (slot i j g w k) = Vs s (site j k) := by simp [slot, hk, h]
  have fa (w) : factor j w 0 + (Numerics.V - v) * factor j w 1 = (Numerics.V - v) ^ (fam j / 4) * if fam j % 4 = 0 then 1 else (if w % 6 < 4 then 1 else interlayer) / 2 := by
    obtain a | a : fam j / 4 = 0 ∨ fam j / 4 = 1 := by omega
    all_goals simp only [factor, h, a, hJ, ne_eq, not_true, if_false, one_ne_zero, zero_ne_one, not_false_eq_true, if_true]; ring
  simp only [left, fl, Ov, h, if_true, ofReal_zero, zero_smul, add_zero, fa, Lop, show ∀ c, Vg s 0 c = Vs s c from fun _ => rfl]
  --> ⊢ ↑((Numerics.V - v) ^ (fam j / 4)) • (if fam j % 4 = 0 then LinearMap.id else s.D) (opv (kind j) (fun k => Vs s (site j k)) e) = ∑ x ∈ range (parts j), ↑(if used j x = 1 then (Numerics.V - v) ^ (fam j / 4) * if fam j % 4 = 0 then 1 else (if x % 6 < 4 then 1 else interlayer) / 2 else 0) • lop (kind j) (mode j x) (fun k => Vs s (slot i j g x k)) e
  generalize (Numerics.V - v) ^ (fam j / 4) = t
  --> t : ℝ  ⊢ ↑t • … = ∑ x ∈ range (parts j), ↑(if used j x = 1 then t * … else 0) • …
  by_cases f0 : fam j % 4 = 0
  --> f0 : fam j % 4 = 0
  · simp [parts, h, f0, used, mode, plain _ _ _ fun _ => sl 0]
  --> f0 : ¬fam j % 4 = 0
  have q : parts j = 42 := by simp [parts, h, f0]
  have sp (F : ℕ → A) (n) : ∑ w ∈ range (6 * n), F w = ∑ m ∈ range n, ∑ d ∈ range 6, F (6 * m + d) := by
    induction n with
    --> ⊢ ∑ w ∈ range (6 * 0), F w = ∑ m ∈ range 0, ∑ d ∈ range 6, F (6 * m + d)
    | zero => rfl
    --> ih : ∑ w ∈ range (6 * n), F w = ∑ m ∈ range n, ∑ d ∈ range 6, F (6 * m + d)
    --> ⊢ ∑ w ∈ range (6 * (n + 1)), F w = ∑ m ∈ range (n + 1), ∑ d ∈ range 6, F (6 * m + d)
    | succ n ih => rw [Nat.mul_succ, sum_range_add, ih, sum_range_succ _ n]
  simp only [f0, if_false, q, used, mode, if_true, opv, map_sum, map_smul, D_oprod, smul_sum]
  --> ⊢ ∑ x ∈ range (words (kind j)), ∑ x_1 ∈ range 7, ↑t • I ^ phase (kind j) x • oprod (fun k => if k = x_1 then s.D (lt (Vs s (site j x_1)) (letter (kind j) e x x_1)) else lt (Vs s (site j k)) (letter (kind j) e x k)) 7 = ∑ x ∈ range 42, ↑(if (if x / 6 < 7 ∧ site j (x / 6) = 32767 then 0 else 1) = 1 then t * (… / 2) else 0) • lop (kind j) (x / 6) (fun k => Vs s (slot i j g x k)) e
  rw [sp _ 7, sum_comm]; refine sum_congr rfl fun m hm => ?_
  --> m : ℕ;  hm : m ∈ range 7
  --> ⊢ ∑ x ∈ range (words (kind j)), ↑t • I ^ phase (kind j) x • oprod (fun k => if k = m then s.D (lt (Vs s (site j m)) (letter (kind j) e x m)) else …) 7 = ∑ d ∈ range 6, ↑(if (if (6 * m + d) / 6 < 7 ∧ site j ((6 * m + d) / 6) = 32767 then 0 else 1) = 1 then t * ((if (6 * m + d) % 6 < 4 then 1 else interlayer) / 2) else 0) • lop (kind j) ((6 * m + d) / 6) (fun k => Vs s (slot i j g (6 * m + d) k)) e
  rw [mem_range] at hm
  --> hm : m < 7
  choose a b ab using fun r => oprod_slot (fun k => lt (Vs s (site j k)) (letter (kind j) e r k)) hm
  --> a b : ℕ → A
  --> ab : ∀ (r : ℕ) (y : A), oprod (fun k => if k = m then y else lt (Vs s (site j k)) (letter (kind j) e r k)) 7 = a r * y * b r
  have dm {d} (hd : d ∈ range 6) : (6 * m + d) / 6 = m ∧ (6 * m + d) % 6 = d := by rw [mem_range] at hd; /-> hd : d < 6 -/ omega
  simp only [ab]
  --> ⊢ ∑ x ∈ range (words (kind j)), ↑t • I ^ phase (kind j) x • (a x * … * b x) = …
  by_cases n : site j m = 32767
  --> n : site j m = 32767
  · have (a : ℕ) : s.D (lt (Vs s (site j m)) a) = 0 := by rw [Vs, if_pos n, lt]; /-> ⊢ s.D (if a = 1 then s.n 0 else if a = 2 then s.n 1 else if a = 3 then s.n 2 else 1) = 0 -/ split_ifs <;> simp only [D_n, D_one]
    rw [sum_eq_zero fun r _ => by simp [this], sum_eq_zero fun d hd => by simp [dm hd, hm, n]]
  --> n : ¬site j m = 32767
  simp only [D_lt s (gd m hm) n, mul_sum, sum_mul, smul_sum]
  --> ⊢ ∑ x ∈ range (words (kind j)), ∑ x_1 ∈ range 6, ∑ x_2 ∈ range 2, ↑t • I ^ phase (kind j) x • (a x * (↑((if x_1 < 4 then 1 else interlayer) / 2) * I ^ (1 + 2 * x_2)) • (lt (Vs s (site j m)) (rot (letter (kind j) e x m) (1 + x_2)) * lt (Vs s (Numerics.near x_1 (site j m))) (rot (letter (kind j) e x m) (2 - x_2))) * b x) = …
  rw [sum_comm]; refine sum_congr rfl fun d hd => ?_
  --> d : ℕ;  hd : d ∈ range 6
  --> ⊢ ∑ x ∈ range (words (kind j)), ∑ x_1 ∈ range 2, ↑t • I ^ phase (kind j) x • (a x * (↑((if d < 4 then 1 else interlayer) / 2) * I ^ (1 + 2 * x_1)) • (lt (Vs s (site j m)) (rot (letter (kind j) e x m) (1 + x_1)) * lt (Vs s (Numerics.near d (site j m))) (rot (letter (kind j) e x m) (2 - x_1))) * b x) = …
  simp only [dm hd, n, and_false, if_false, if_true, lop, hm, smul_sum]; refine sum_congr rfl fun r _ => sum_congr rfl fun z _ => ?_
  --> r : ℕ;  x✝¹ : r ∈ range (words (kind j));  z : ℕ;  x✝ : z ∈ range 2
  --> ⊢ ↑t • I ^ phase (kind j) r • (a r * (… * I ^ (1 + 2 * z)) • (lt (Vs s (site j m)) (rot (letter (kind j) e r m) (1 + z)) * lt (Vs s (Numerics.near d (site j m))) (rot (letter (kind j) e r m) (2 - z))) * b r) = ↑(t * ((if d < 4 then 1 else interlayer) / 2)) • I ^ (phase (kind j) r + (1 + 2 * z)) • oprod (lfac (kind j) m … e r z) 7
  rw [mul_smul_comm, smul_mul_assoc, ← ab]; simp only [smul_smul]; congr 1
  --> ⊢ ↑t * (I ^ phase (kind j) r * …) = … * …
  · push_cast; /-> ⊢ ↑t * (I ^ phase (kind j) r * (↑(if d < 4 then 1 else interlayer) / 2 * I ^ (1 + 2 * z))) = ↑t * (↑(if d < 4 then 1 else interlayer) / 2) * … -/ ring
  --> ⊢ oprod (fun k => if k = m then … * … else lt (Vs s (site j k)) (letter (kind j) e r k)) 7 = …
  refine oprod_congr fun k hk => ?_
  --> k : ℕ;  hk : k < 7  ⊢ (if k = m then … else …) = lfac (kind j) m … e r z k
  simp only [lfac, sl _ hk]; split_ifs with c
  --> c : k = m
  --> ⊢ … = lt (Vs s (site j k)) (rot (letter (kind j) e r k) (1 + z)) * lt (Vs s (slot i j g (6 * m + d) 14)) (rot (letter (kind j) e r k) (2 - z))
  · subst c; simp [slot, mode, q, (dm hd).1, hm, Nat.mod_eq_of_lt (mem_range.1 hd)]
  --> c : ¬k = m
  --> ⊢ lt (Vs s (site j k)) (letter (kind j) e r k) = lt (Vs s (site j k)) (letter (kind j) e r k)
  · rfl
end Neel
end

/-! ## Collecting the terms of the certificate -/
noncomputable section
namespace Neel
set_option maxHeartbeats 800000
open Finset Complex
open Numerics (act good fam kind field site grams ops turns weight parts mode slot used factor pat pfirst tsize tsign tpairs tslot ends moved moment
  ci cj cg cw cq terms classes start total special)
variable {A : Type} [Ring A] [StarRing A] [Algebra ℂ A] [StarModule ℂ A] {E v : ℝ} (s : GS A Gn E v)
def tval (i j g w t : ℕ) : ℝ :=
  tsize t * ((-1) ^ tsign t * s.ω (oprod (fun k => dot (Vs s (slot i j g w (tslot t (2 * k) % 15))) (Vs s (slot i j g w (tslot t (2 * k + 1) % 15)))) (tpairs t)))
lemma ite_one {P : Prop} [Decidable P] : (if P then 1 else 0) = 1 ↔ P := by simp
lemma fits_spec (ver : ∀ p < Numerics.patterns, Numerics.verified p = 1) {i j g w} (h : Numerics.fits i j g w = 1) : (∀ k < 15, good (slot i j g w k) = 1) ∧
    ∑ e ∈ range 3, s.ω (star (opv (kind i) (fun k => Vs s (slot i j g w (7 + k))) e) * lop (kind j) (mode j w) (fun k => Vs s (slot i j g w k)) e) =
    ∑ q ∈ range (Numerics.pterms (pat i j g w)), tval s i j g w (pfirst (pat i j g w) + q) := by
  obtain ⟨R, h1, h2, h3, h4, h5⟩ : ∃ R : ℕ → ℕ, pat i j g w < Numerics.patterns ∧ Numerics.pleft (pat i j g w) = kind j ∧ Numerics.pright (pat i j g w) = kind i ∧
      Numerics.pmode (pat i j g w) = mode j w ∧ ∀ k < 15, good (R k) = 1 ∧ R (Numerics.plabel (pat i j g w) k % 15) = slot i j g w k ∧
      (R k ≠ 32767 ∨ Numerics.ppauli (pat i j g w) k = 0) ∧ (R k = 32767 ∨ ∀ l < k, R l ≠ R k) :=
    ⟨fun k => if Numerics.plabel (pat i j g w) k = k then slot i j g w k else 32767, ite_one.1 h⟩
  refine ⟨fun k hk => by rw [← (h5 k hk).2.1]; exact (h5 _ (by omega)).1, ?_⟩
  --> ⊢ ∑ e ∈ range 3, s.ω (star (opv (kind i) (fun k => Vs s (slot i j g w (7 + k))) e) * lop (kind j) (mode j w) (fun k => Vs s (slot i j g w k)) e) = ∑ q ∈ range (Numerics.pterms (pat i j g w)), tval s i j g w (pfirst (pat i j g w) + q)
  rw [← h2, ← h3, ← h4]
  --> ⊢ ∑ e ∈ range 3, s.ω (star (opv (Numerics.pright (pat i j g w)) … e) * lop (Numerics.pleft (pat i j g w)) (Numerics.pmode (pat i j g w)) (fun k => Vs s (slot i j g w k)) e) = …
  refine Slots.pattern (U := fun k => Vs s (R k)) ⟨fun k hk l hl n a b => ?_, fun k a => ?_, fun k hk n => ⟨_, if_neg ((h5 k hk).2.2.1.resolve_right n)⟩⟩
    (ver _ h1) (fun k => Vs s (slot i j g w k)) fun k hk => congrArg _ (h5 k hk).2.1
  --> k : ℕ;  hk : k < 15;  l : ℕ;  hl : l < 15;  n : k ≠ l;  a b : Fin 3
  --> ⊢ Commute (Vs s (R k) a) (Vs s (R l) b)
  · unfold Vs; split_ifs with p q q
    --> p : R k = 32767;  q : R l = 32767  ⊢ Commute (s.n a) (s.n b)
    any_goals first | exact s.n_comm _ _ | exact (s.n_comm _ _).symm
    --> p : ¬R k = 32767;  q : ¬R l = 32767  ⊢ Commute (s.σ (pos (R k)) a) (s.σ (pos (R l)) b)
    have := good_iff (h5 k hk).1 p; have := good_iff (h5 l hl).1 q
    --> this✝ : 1 < R k / 1024 ∧ R k / 1024 < 31 ∧ 1 < R k / 32 % 32 ∧ R k / 32 % 32 < 31 ∧ 1 < R k % 32 ∧ R k % 32 < 31
    --> this : 1 < R l / 1024 ∧ R l / 1024 < 31 ∧ 1 < R l / 32 % 32 ∧ R l / 32 % 32 < 31 ∧ 1 < R l % 32 ∧ R l % 32 < 31
    have := (h5 k hk).2.2.2.resolve_left p l; have := (h5 l hl).2.2.2.resolve_left q k
    --> this✝ : l < k → R l ≠ R k;  this : k < l → R k ≠ R l
    apply s.σ_comm <;> simp only [Within, pos, abs_le, ne_eq, Prod.mk.injEq] <;> omega
  --> k : ℕ;  a : Fin 3  ⊢ star (Vs s (R k) a) = Vs s (R k) a
  · unfold Vs; split_ifs; /-> h✝ : R k = 32767  ⊢ star (s.n a) = s.n a -/ exacts [s.n_star _, s.σ_star _ _]

def posw (c : ℕ) : Z3 := ((c / 4096 : ℕ) - 32, (c / 64 % 64 : ℕ) - 32, (c % 64 : ℕ) - 32)
def Vw (c : ℕ) : Fin 3 → A := if c = 262144 then s.n else s.σ (posw c)
def pv (c : ℕ) : A := dot (Vw s (c / 524288)) (Vw s (c % 524288))
def mom (c : ℕ) : ℝ := s.ω (oprod (fun k => pv s (moment c k)) 7)
lemma Vw_comm {c d} (hc : c ≤ 262144) (hd : d ≤ 262144) (h : c = 262144 ∨ c ≠ d) (a b) : Commute (Vw s c a) (Vw s d b) := by
  unfold Vw; split_ifs
  --> h✝¹ : c = 262144;  h✝ : d = 262144  ⊢ Commute (s.n a) (s.n b)
  any_goals first | exact s.n_comm _ _ | exact (s.n_comm _ _).symm
  --> h✝¹ : ¬c = 262144;  h✝ : ¬d = 262144  ⊢ Commute (s.σ (posw c) a) (s.σ (posw d) b)
  apply s.σ_comm <;> simp only [Within, posw, abs_le, ne_eq, Prod.mk.injEq] <;> omega
lemma pv_pair {c d} (hc : c ≤ 262144) (hd : d ≤ 262144) : pv s (Numerics.pair c d) = dot (Vw s c) (Vw s d) := by
  unfold pv Numerics.pair
  --> ⊢ dot (Vw s ((min c d * 524288 + max c d) / 524288)) (Vw s ((min c d * 524288 + max c d) % 524288)) = dot (Vw s c) (Vw s d)
  rcases le_or_gt c d with h | h
  --> h : c ≤ d
  · congr 2 <;> omega
  --> h : d < c
  · rw [show dot (Vw s c) (Vw s d) = dot (Vw s d) (Vw s c) from sum_congr rfl fun a _ => Vw_comm s hc hd (.inr h.ne') a a]; /-> ⊢ … = dot (Vw s d) (Vw s c) -/ congr 2 <;> omega
def Apart (c : ℕ) : Prop := ∀ k < 7, moment c k / 524288 ≤ 262144 ∧ moment c k % 524288 ≤ 262144 ∧
  ∀ l < k, Numerics.apart (moment c k / 524288) (moment c l) = 1 ∧ Numerics.apart (moment c k % 524288) (moment c l) = 1
lemma belongs_spec {c h i j g w q} (hc : Apart c) (gd : ∀ k < 15, good (slot i j g w k) = 1) (b : Numerics.belongs c h i j g w q = 1) (d) :
    Numerics.coefficient d h i j g w q * mom s c = weight i j g * factor j w d * tval s i j g w (pfirst (pat i j g w) + q) := by
  obtain ⟨-, -, -, -, -, b1, b2⟩ := ite_one.1 b
  --> b1 : tpairs (pfirst (pat i j g w) + q) ≤ 7
  simp only [Numerics.coefficient]
  --> ⊢ (if field j = 0 ∧ d ≠ fam j / 4 then 0 else weight i j g * factor j w d * ↑(tsize (pfirst (pat i j g w) + q)) * Numerics.sign (tsign (pfirst (pat i j g w) + q) + (h / 1024 % 32 + h / 32 % 32 + h % 32) * ∑ k ∈ range 7, ((if ends i j g w (pfirst (pat i j g w) + q) (2 * k) = 32767 then 1 else 0) + if ends i j g w (pfirst (pat i j g w) + q) (2 * k + 1) = 32767 then 1 else 0))) * mom s c = …
  split_ifs with z
  --> z : field j = 0 ∧ d ≠ fam j / 4
  --> ⊢ 0 * mom s c = weight i j g * factor j w d * tval s i j g w (pfirst (pat i j g w) + q)
  · simp [factor, z]
  --> z : ¬(field j = 0 ∧ d ≠ fam j / 4)  ⊢ … * mom s c = …
  generalize pfirst (pat i j g w) + q = t at *
  --> t : ℕ;  b1 : tpairs t ≤ 7
  --> ⊢ weight i j g * factor j w d * ↑(tsize t) * Numerics.sign (tsign t + … * ∑ k ∈ range 7, ((if ends i j g w t (2 * k) = 32767 then 1 else 0) + if ends i j g w t (2 * k + 1) = 32767 then 1 else 0)) * mom s c = weight i j g * factor j w d * tval s i j g w t
  let D (k) := Numerics.pair (moved (h / 32768 % 16) h (ends i j g w t (2 * k))) (moved (h / 32768 % 16) h (ends i j g w t (2 * k + 1)))
  have e1 : mom s c = s.ω (oprod (fun k => pv s (D k)) 7) := by
    have l (f : ℕ → ℕ) (n) : oprod (fun k => pv s (f k)) n = (((List.range n).map f).map (pv s)).prod := by induction n <;> simp [oprod, List.range_succ, *]
    have cn (f : ℕ → ℕ) (x n) : ((List.range n).map f).count x = ∑ l ∈ range n, if x = f l then 1 else 0 := by
      induction n with
      --> ⊢ List.count x (List.map f (List.range 0)) = ∑ l ∈ range 0, if x = f l then 1 else 0
      | zero => rfl
      --> ih : List.count x (List.map f (List.range n)) = ∑ l ∈ range n, if x = f l then 1 else 0
      --> ⊢ List.count x (List.map f (List.range (n + 1))) = ∑ l ∈ range (n + 1), if x = f l then 1 else 0
      | succ n ih => rw [List.range_succ, List.map_append, List.count_append, ih, sum_range_succ]; /-> ⊢ (∑ l ∈ range n, if x = f l then 1 else 0) + List.count x (List.map f [n]) = (∑ x_1 ∈ range n, if x = f x_1 then 1 else 0) + if x = f n then 1 else 0 -/ grind
    have pm : ((List.range 7).map D).Perm ((List.range 7).map (moment c)) := (List.subperm_ext_iff.2 fun x hx => by
      --> x : ℕ;  hx : x ∈ List.map D (List.range 7)
      --> ⊢ List.count x (List.map D (List.range 7)) ≤ List.count x (List.map (moment c) (List.range 7))
      obtain ⟨k, hk, rfl⟩ := List.mem_map.1 hx
      --> k : ℕ;  hk : k ∈ List.range 7;  hx : D k ∈ List.map D (List.range 7)
      --> ⊢ List.count (D k) (List.map D (List.range 7)) ≤ List.count (D k) (List.map (moment c) (List.range 7))
      rw [cn, cn]; exact b2 k (List.mem_range.1 hk)).perm_of_length_le (by simp)
    rw [mom, l, l]; refine congrArg _ ((pm.symm.map _).prod_eq' ?_)
    --> ⊢ List.Pairwise Commute (List.map (pv s) (List.map (moment c) (List.range 7)))
    simp only [List.pairwise_map]
    --> ⊢ List.Pairwise (fun a b => Commute (pv s (moment c a)) (pv s (moment c b))) (List.range 7)
    refine List.pairwise_lt_range.imp_of_mem fun {l k} hl hk lk => ?_
    --> l k : ℕ;  hl : l ∈ List.range 7;  hk : k ∈ List.range 7;  lk : l < k
    --> ⊢ Commute (pv s (moment c l)) (pv s (moment c k))
    obtain ⟨k1, k2, k3⟩ := hc k (List.mem_range.1 hk); obtain ⟨l1, l2, -⟩ := hc l (List.mem_range.1 hl)
    --> k1 : moment c k / 524288 ≤ 262144;  k2 : moment c k % 524288 ≤ 262144
    --> k3 : ∀ l < k, Numerics.apart (moment c k / 524288) (moment c l) = 1 ∧ Numerics.apart (moment c k % 524288) (moment c l) = 1
    --> l1 : moment c l / 524288 ≤ 262144;  l2 : moment c l % 524288 ≤ 262144
    have p := ite_one.1 (k3 l lk).1; have q := ite_one.1 (k3 l lk).2
    --> b : Numerics.belongs c h i j g w q✝ = 1
    --> p : moment c k / 524288 = 262144 ∨ moment c k / 524288 ≠ moment c l / 524288 ∧ moment c k / 524288 ≠ moment c l % 524288
    --> q : moment c k % 524288 = 262144 ∨ moment c k % 524288 ≠ moment c l / 524288 ∧ moment c k % 524288 ≠ moment c l % 524288
    symm; unfold pv dot
    --> ⊢ Commute (∑ a, Vw s (moment c k / 524288) a * Vw s (moment c k % 524288) a) (∑ a, Vw s (moment c l / 524288) a * Vw s (moment c l % 524288) a)
    refine Commute.sum_left _ _ _ fun a _ => .sum_right _ _ _ fun b _ => .mul_left (.mul_right ?_ ?_) (.mul_right ?_ ?_)
    --> a : Fin 3;  x✝¹ : a ∈ univ;  b : Fin 3;  x✝ : b ∈ univ
    --> ⊢ Commute (Vw s (moment c k / 524288) a) (Vw s (moment c l / 524288) b)
    exacts [Vw_comm s k1 l1 (p.imp_right (·.1)) _ _, Vw_comm s k1 l2 (p.imp_right (·.2)) _ _, Vw_comm s k2 l1 (q.imp_right (·.1)) _ _, Vw_comm s k2 l2 (q.imp_right (·.2)) _ _]
  obtain ⟨α, a1, -, a3, a4⟩ := s.sym (gb (h / 32768 % 16)) ((h / 1024 % 32 : ℕ) - 16, (h / 32 % 32 : ℕ) - 16, (h % 32 : ℕ) - 16)
  --> α : A →⋆ₐ[ℂ] A;  a1 : ∀ (a : A), s.ω (α a) = s.ω a
  --> a3 : ∀ (x : Z3) (a : Fin 3), α (s.σ x a) = s.σ (pnt (gb (h / 32768 % 16)) x + (↑(h / 1024 % 32) - 16, ↑(h / 32 % 32) - 16, ↑(h % 32) - 16)) a
  --> a4 : ∀ (a : Fin 3), α (s.n a) = ↑(par (↑(h / 1024 % 32) - 16, ↑(h / 32 % 32) - 16, ↑(h % 32) - 16)) • s.n a
  rw [par_nat _ (h / 1024 % 32 + h / 32 % 32 + h % 32) (by clear * -; simp only; omega)] at a4
  --> a4 : ∀ (a : Fin 3), α (s.n a) = ↑((-1) ^ (h / 1024 % 32 + h / 32 % 32 + h % 32)) • s.n a
  rw [sign_eq, pow_add, pow_mul]
  --> ⊢ … * ((-1) ^ tsign t * ((-1) ^ …) ^ …) * mom s c = …
  have uu : ((-1 : ℝ) ^ (h / 1024 % 32 + h / 32 % 32 + h % 32)) * (-1) ^ (h / 1024 % 32 + h / 32 % 32 + h % 32) = 1 := by simp [← mul_pow]
  generalize (-1 : ℝ) ^ (h / 1024 % 32 + h / 32 % 32 + h % 32) = u at *
  --> u : ℝ;  a4 : ∀ (a : Fin 3), α (s.n a) = ↑u • s.n a;  uu : u * u = 1
  --> ⊢ … * ((-1) ^ tsign t * u ^ …) * mom s c = …
  have mv (k) : moved (h / 32768 % 16) h (ends i j g w t k) ≤ 262144 ∧
      ∀ a, α (Vs s (ends i j g w t k) a) = (u : ℂ) ^ (if ends i j g w t k = 32767 then 1 else 0) • Vw s (moved (h / 32768 % 16) h (ends i j g w t k)) a := by
    have : good (ends i j g w t k) = 1 := by unfold ends; split_ifs; /-> h✝ : k / 2 < tpairs t  ⊢ good (slot i j g w (tslot t k % 15)) = 1 -/ exacts [gd _ (Nat.mod_lt _ (by norm_num)), rfl]
    generalize ends i j g w t k = x at this
    --> x : ℕ;  this : good x = 1
    --> ⊢ moved (h / 32768 % 16) h x ≤ 262144 ∧ ∀ (a : Fin 3), α (Vs s x a) = (↑u ^ if x = 32767 then 1 else 0) • Vw s (moved (h / 32768 % 16) h x) a
    unfold moved Vs; split_ifs with n
    --> n : x = 32767  ⊢ 262144 ≤ 262144 ∧ ∀ (a : Fin 3), α (s.n a) = ↑u ^ 1 • Vw s 262144 a
    · simp [Vw, a4]
    --> n : ¬x = 32767
    --> ⊢ (act (h / 32768 % 16) x / 1024 + h / 1024 % 32) * 4096 + (act (h / 32768 % 16) x / 32 % 32 + h / 32 % 32) * 64 + (act (h / 32768 % 16) x % 32 + h % 32) ≤ 262144 ∧ ∀ (a : Fin 3), α (s.σ (pos x) a) = ↑u ^ 0 • Vw s ((act (h / 32768 % 16) x / 1024 + h / 1024 % 32) * 4096 + (act (h / 32768 % 16) x / 32 % 32 + h / 32 % 32) * 64 + (act (h / 32768 % 16) x % 32 + h % 32)) a
    obtain ⟨-, p, q⟩ := act_spec this n (h / 32768 % 16)
    --> b : Numerics.belongs c h i j g w q✝ = 1;  p : act (h / 32768 % 16) x < 32768
    --> q : pos (act (h / 32768 % 16) x) = pnt (gb (h / 32768 % 16)) (pos x)
    simp only [a3, ← q, pow_zero, one_smul]; generalize act _ x = y at p; clear * - p
    --> y : ℕ;  p : y < 32768
    --> ⊢ (y / 1024 + h / 1024 % 32) * 4096 + (y / 32 % 32 + h / 32 % 32) * 64 + (y % 32 + h % 32) ≤ 262144 ∧ ∀ (a : Fin 3), s.σ (pos y + (↑(h / 1024 % 32) - 16, ↑(h / 32 % 32) - 16, ↑(h % 32) - 16)) a = Vw s ((y / 1024 + h / 1024 % 32) * 4096 + (y / 32 % 32 + h / 32 % 32) * 64 + (y % 32 + h % 32)) a
    refine ⟨by omega, fun a => ?_⟩
    --> a : Fin 3
    rw [Vw, if_neg (by omega)]; congr 1; simp only [pos, posw, Prod.mk_add_mk, Prod.mk.injEq]; /-> ⊢ ↑(y / 1024) - 16 + (↑(h / 1024 % 32) - 16) = ↑(… / 4096) - 32 ∧ ↑(y / 32 % 32) - 16 + (↑(h / 32 % 32) - 16) = ↑(((y / 1024 + h / 1024 % 32) * 4096 + (y / 32 % 32 + h / 32 % 32) * 64 + (y % 32 + h % 32)) / 64 % 64) - 32 ∧ ↑(y % 32) - 16 + (↑(h % 32) - 16) = ↑(((y / 1024 + h / 1024 % 32) * 4096 + (y / 32 % 32 + h / 32 % 32) * 64 + (y % 32 + h % 32)) % 64) - 32 -/ omega
  have e2 (n) : α (oprod (fun k => dot (Vs s (ends i j g w t (2 * k))) (Vs s (ends i j g w t (2 * k + 1)))) n) =
      (u : ℂ) ^ (∑ k ∈ range n, ((if ends i j g w t (2 * k) = 32767 then 1 else 0) + if ends i j g w t (2 * k + 1) = 32767 then 1 else 0)) • oprod (fun k => pv s (D k)) n := by
    induction n with
    --> ⊢ α (oprod … 0) = (↑u ^ ∑ k ∈ range 0, …) • oprod (fun k => pv s (D k)) 0
    | zero => simp [oprod]
    | succ n ih =>
      --> ih : α (oprod (fun k => dot (Vs s (ends i j g w t (2 * k))) (Vs s (ends i j g w t (2 * k + 1)))) n) = (↑u ^ ∑ k ∈ range n, ((if ends i j g w t (2 * k) = 32767 then 1 else 0) + if ends i j g w t (2 * k + 1) = 32767 then 1 else 0)) • oprod (fun k => pv s (D k)) n
      --> ⊢ α (oprod … (n + 1)) = (↑u ^ ∑ k ∈ range (n + 1), …) • oprod (fun k => pv s (D k)) (n + 1)
      rw [oprod, oprod, map_mul, ih, sum_range_succ, pow_add, ← smul_mul_smul]; congr 1
      --> ⊢ α (dot (Vs s (ends i j g w t (2 * n))) (Vs s (ends i j g w t (2 * n + 1)))) = ↑u ^ ((if ends i j g w t (2 * n) = 32767 then 1 else 0) + if ends i j g w t (2 * n + 1) = 32767 then 1 else 0) • pv s (D n)
      simp only [D, pv_pair s (mv _).1 (mv _).1, dot, map_sum, map_mul, (mv _).2, smul_mul_smul, pow_add, smul_sum]
  have e3 (n) (hn : tpairs t ≤ n) : oprod (fun k => dot (Vs s (ends i j g w t (2 * k))) (Vs s (ends i j g w t (2 * k + 1)))) n =
      oprod (fun k => dot (Vs s (slot i j g w (tslot t (2 * k) % 15))) (Vs s (slot i j g w (tslot t (2 * k + 1) % 15)))) (tpairs t) := by
    clear * - hn
    induction n, hn using Nat.le_induction with
    --> ⊢ oprod … (tpairs t) = …
    | base => exact oprod_congr fun k hk => by rw [ends, ends, if_pos (by omega), if_pos (by omega)]
    --> h : tpairs t ≤ n
    --> ih : oprod (fun k => dot (Vs s (ends i j g w t (2 * k))) (Vs s (ends i j g w t (2 * k + 1)))) n = oprod (fun k => dot (Vs s (slot i j g w (tslot t (2 * k) % 15))) (Vs s (slot i j g w (tslot t (2 * k + 1) % 15)))) (tpairs t)
    --> ⊢ oprod … (n + 1) = …
    | succ n h ih => rw [oprod, ih, ends, ends, if_neg (by omega), if_neg (by omega), show dot (Vs s 32767) (Vs s 32767) = 1 from s.n_unit, mul_one]
  rw [tval, ← e3 7 b1, ← a1, e2, ← ofReal_pow, s.ω_smul, e1]; /-> ⊢ … * s.ω (oprod (fun k => pv s (D k)) 7) = weight i j g * factor j w d * (↑(tsize t) * ((-1) ^ tsign t * ((u ^ ∑ k ∈ range 7, ((if ends i j g w t (2 * k) = 32767 then 1 else 0) + if ends i j g w t (2 * k + 1) = 32767 then 1 else 0)) * s.ω (oprod (fun k => pv s (D k)) 7)))) -/ ring
lemma pv_unit {c} (h : c / 524288 = 262144 → c % 524288 = 262144) : ∃ u ∈ s.U, pv s c = ((if c % 524288 = 262144 then 1 else 3 : ℕ) : ℂ) • u := by
  unfold pv Vw; split_ifs with p q q
  --> p : c / 524288 = 262144;  q : c % 524288 = 262144  ⊢ ∃ u ∈ s.U, dot s.n s.n = ↑1 • u
  · exact ⟨1, one_mem _, by simpa [dot] using s.n_unit⟩
  --> p : c / 524288 = 262144;  q : ¬c % 524288 = 262144
  --> ⊢ ∃ u ∈ s.U, dot s.n (s.σ (posw (c % 524288))) = ↑3 • u
  · exact absurd (h p) q
  --> p : ¬c / 524288 = 262144;  q : c % 524288 = 262144
  --> ⊢ ∃ u ∈ s.U, dot (s.σ (posw (c / 524288))) s.n = ↑1 • u
  · generalize posw (c / 524288) = x
    --> x : Z3  ⊢ ∃ u ∈ s.U, dot (s.σ x) s.n = ↑1 • u
    refine ⟨dot (s.σ x) s.n, s.unit_U _ ?_, by simp⟩
    --> ⊢ star (dot (s.σ x) s.n) * dot (s.σ x) s.n = 1
    have r (a) : s.σ x (a + 1) * s.σ x a = -(I • s.σ x (a + 2)) := by simpa [s.σ_star] using congrArg star (s.σ_mul x a)
    have m := s.σ_mul x
    --> m : ∀ (a : Fin 3), s.σ x a * s.σ x (a + 1) = I • s.σ x (a + 2)
    simp [Fin.forall_fin_succ] at r m
    --> r : s.σ x 1 * s.σ x 0 = -(I • s.σ x 2) ∧ s.σ x 2 * s.σ x 1 = -(I • s.σ x 0) ∧ s.σ x 0 * s.σ x 2 = -(I • s.σ x 1)
    --> m : s.σ x 0 * s.σ x 1 = I • s.σ x 2 ∧ s.σ x 1 * s.σ x 2 = I • s.σ x 0 ∧ s.σ x 2 * s.σ x 0 = I • s.σ x 1
    have k (a b) : star (s.σ x a * s.n a) * (s.σ x b * s.n b) = s.σ x a * s.σ x b * (s.n a * s.n b) := by
      rw [star_mul, s.n_star, s.σ_star, (s.n_comm a (s.σ x a)).eq, (s.n_comm _ _).mul_mul_mul_comm]
    simp only [dot, star_sum, sum_mul_sum, k]
    --> ⊢ ∑ x_1, ∑ x_2, s.σ x x_1 * s.σ x x_2 * (s.n x_1 * s.n x_2) = 1
    simp only [Fin.sum_univ_three, r, m, s.σ_sq, one_mul, neg_mul, (s.n_comm 1 (s.n 0)).eq, (s.n_comm 2 (s.n 0)).eq, (s.n_comm 2 (s.n 1)).eq]
    --> ⊢ s.n 0 * s.n 0 + I • s.σ x 2 * (s.n 0 * s.n 1) + -(I • s.σ x 1 * (s.n 0 * s.n 2)) + (-(I • s.σ x 2 * (s.n 0 * s.n 1)) + s.n 1 * s.n 1 + I • s.σ x 0 * (s.n 1 * s.n 2)) + (I • s.σ x 1 * (s.n 0 * s.n 2) + -(I • s.σ x 0 * (s.n 1 * s.n 2)) + s.n 2 * s.n 2) = 1
    rw [← s.n_unit, Fin.sum_univ_three]; /-> ⊢ … = s.n 0 * s.n 0 + s.n 1 * s.n 1 + s.n 2 * s.n 2 -/ abel
  --> p : ¬c / 524288 = 262144;  q : ¬c % 524288 = 262144
  --> ⊢ ∃ u ∈ s.U, dot (s.σ (posw (c / 524288))) (s.σ (posw (c % 524288))) = ↑3 • u
  · exact ⟨_, s.dot_U (posw (c / 524288)) (posw (c % 524288)), by simp [dot]⟩
lemma mom_le {c} (h : ∀ k < 7, moment c k / 524288 = 262144 → moment c k % 524288 = 262144) : |mom s c| ≤ Numerics.size c := by
  have (n : ℕ) (hn : n ≤ 7) : ∃ u ∈ s.U, oprod (fun k => pv s (moment c k)) n = ((∏ k ∈ range n, if moment c k % 524288 = 262144 then 1 else 3 : ℕ) : ℂ) • u := by
    induction n with
    --> hn : 0 ≤ 7  ⊢ ∃ u ∈ s.U, oprod (fun k => pv s (moment c k)) 0 = ↑(∏ k ∈ range 0, …) • u
    | zero => exact ⟨1, one_mem _, by simp [oprod]⟩
    | succ n ih =>
      --> ih : n ≤ 7 → ∃ u ∈ s.U, oprod (fun k => pv s (moment c k)) n = ↑(∏ k ∈ range n, if moment c k % 524288 = 262144 then 1 else 3) • u
      --> hn : n + 1 ≤ 7
      --> ⊢ ∃ u ∈ s.U, oprod (fun k => pv s (moment c k)) (n + 1) = ↑(∏ k ∈ range (n + 1), …) • u
      obtain ⟨u, a, b⟩ := ih (by omega); obtain ⟨w, a', b'⟩ := pv_unit s (h n hn)
      --> u : A;  a : u ∈ s.U
      --> b : oprod (fun k => pv s (moment c k)) n = ↑(∏ k ∈ range n, if moment c k % 524288 = 262144 then 1 else 3) • u
      --> w : A;  a' : w ∈ s.U;  b' : pv s (moment c n) = ↑(if moment c n % 524288 = 262144 then 1 else 3) • w
      exact ⟨u * w, mul_mem a a', by rw [oprod, b, b', prod_range_succ, smul_mul_smul, Nat.cast_mul]⟩
  obtain ⟨u, a, b⟩ := this 7 le_rfl
  --> u : A;  a : u ∈ s.U
  --> b : oprod (fun k => pv s (moment c k)) 7 = ↑(∏ k ∈ range 7, if moment c k % 524288 = 262144 then 1 else 3) • u
  rw [mom, b, ← ofReal_natCast, s.ω_smul, abs_mul, Nat.abs_cast]
  --> ⊢ ↑(∏ k ∈ range 7, if moment c k % 524288 = 262144 then 1 else 3) * |s.ω u| ≤ ↑(Numerics.size c)
  exact mul_le_of_le_one_right (Nat.cast_nonneg _) (s.ω_le u a)
def bondv (d : Fin 6) : ℝ := s.ω (dot (s.σ 0) (s.σ (stp d)))
lemma bond_eq (d) : bondv s d = bondv s (if d < 4 then 0 else 4) := by
  obtain ⟨g, p, q⟩ := (by decide : ∀ d : Fin 6, ∃ g, pnt g 0 + 0 = (0 : Z3) ∧ pnt g (stp d) + 0 = (stp (if d < 4 then 0 else 4) : Z3)) d
  --> g : Bool × Bool × Bool × Bool;  p : pnt g 0 + 0 = 0
  --> q : pnt g (stp d) + 0 = stp (if d < 4 then 0 else 4)
  obtain ⟨α, a1, -, a3, -⟩ := s.sym g 0
  --> α : A →⋆ₐ[ℂ] A;  a1 : ∀ (a : A), s.ω (α a) = s.ω a
  --> a3 : ∀ (x : Z3) (a : Fin 3), α (s.σ x a) = s.σ (pnt g x + 0) a
  rw [bondv, ← a1]; /-> ⊢ s.ω (α (dot (s.σ 0) (s.σ (stp d)))) = bondv s (if d < 4 then 0 else 4) -/ simp only [bondv, dot, map_sum, map_mul, a3, p, q]
lemma bond_le (d) : |bondv s d| ≤ 3 := by
  have := s.ω_le _ (s.dot_U 0 (stp d))
  --> this : |s.ω ((1 / 3) • ∑ a, s.σ 0 a * s.σ (stp d) a)| ≤ 1
  rw [show (1 / 3 : ℂ) = (1 / 3 : ℝ) by simp, s.ω_smul, abs_mul, abs_of_pos (by norm_num)] at this; unfold bondv dot; /-> this : 1 / 3 * |s.ω (∑ a, s.σ 0 a * s.σ (stp d) a)| ≤ 1  ⊢ |s.ω (∑ a, s.σ 0 a * s.σ (stp d) a)| ≤ 3 -/ linarith
lemma mom_special (c) : special c = 4 ∨ special c = 0 ∧ mom s c = 1 ∨ special c = 1 ∧ mom s c = v ∨ special c = 2 ∧ mom s c = bondv s 0 ∨ special c = 3 ∧ mom s c = bondv s 4 := by
  have one : pv s 137439215616 = 1 := by simpa [pv, Vw, dot] using s.n_unit
  unfold special
  by_cases h : ∑ k ∈ range 6, (if moment c (k + 1) = 137439215616 then 0 else 1) ≠ 0
  --> h : (∑ k ∈ range 6, if moment c (k + 1) = 137439215616 then 0 else 1) ≠ 0  ⊢ (long)
  · exact .inl (if_pos h)
  --> h : ¬(∑ k ∈ range 6, if moment c (k + 1) = 137439215616 then 0 else 1) ≠ 0  ⊢ (long)
  have : mom s c = s.ω (pv s (moment c 0)) := by
    have (k : ℕ) (hk : k < 6) : moment c (k + 1) = 137439215616 := by simpa using sum_eq_zero_iff.1 (not_not.1 h) k (mem_range.2 hk)
    simp [mom, oprod, this 0, this 1, this 2, this 3, this 4, this 5, one]
  rw [if_neg h, this]; split_ifs with a a a a
  --> a : moment c 0 = 137439215616
  --> ⊢ False ∨ 0 = 0 ∧ s.ω (pv s (moment c 0)) = 1 ∨ False ∧ s.ω (pv s (moment c 0)) = v ∨ False ∧ s.ω (pv s (moment c 0)) = bondv s 0 ∨ False ∧ s.ω (pv s (moment c 0)) = bondv s 4
  · simp [a, one, s.ω_one]
  --> a✝ : ¬moment c 0 = 137439215616;  a : moment c 0 = Numerics.pair 133152 262144
  --> ⊢ 1 = 4 ∨ False ∧ s.ω (pv s (moment c 0)) = 1 ∨ 1 = 1 ∧ s.ω (pv s (moment c 0)) = v ∨ 1 = 2 ∧ s.ω (pv s (moment c 0)) = bondv s 0 ∨ 1 = 3 ∧ s.ω (pv s (moment c 0)) = bondv s 4
  · simpa [a, pv_pair, Vw, posw, dot, Prod.mk_zero_zero] using s.order
  --> a✝¹ : ¬moment c 0 = 137439215616;  a✝ : ¬moment c 0 = Numerics.pair 133152 262144
  --> a : moment c 0 = Numerics.pair 133152 137248 ∨ moment c 0 = Numerics.pair 133152 133216
  --> ⊢ 2 = 4 ∨ False ∧ s.ω (pv s (moment c 0)) = 1 ∨ 2 = 1 ∧ s.ω (pv s (moment c 0)) = v ∨ 2 = 2 ∧ s.ω (pv s (moment c 0)) = bondv s 0 ∨ 2 = 3 ∧ s.ω (pv s (moment c 0)) = bondv s 4
  · rcases a with a | a; swap; rw [← show bondv s 2 = bondv s 0 from bond_eq s 2]
    --> a : moment c 0 = Numerics.pair 133152 133216
    --> ⊢ 2 = 4 ∨ False ∧ s.ω (pv s (moment c 0)) = 1 ∨ 2 = 1 ∧ s.ω (pv s (moment c 0)) = v ∨ 2 = 2 ∧ s.ω (pv s (moment c 0)) = bondv s 2 ∨ …
    all_goals simp [a, pv_pair, Vw, posw, bondv, stp, Prod.mk_zero_zero]
  --> a✝² : ¬moment c 0 = 137439215616;  a✝¹ : ¬moment c 0 = Numerics.pair 133152 262144
  --> a✝ : ¬(moment c 0 = Numerics.pair 133152 137248 ∨ moment c 0 = Numerics.pair 133152 133216)
  --> a : moment c 0 = Numerics.pair 133152 133153
  --> ⊢ 3 = 4 ∨ False ∧ s.ω (pv s (moment c 0)) = 1 ∨ 3 = 1 ∧ s.ω (pv s (moment c 0)) = v ∨ 3 = 2 ∧ s.ω (pv s (moment c 0)) = bondv s 0 ∨ 3 = 3 ∧ s.ω (pv s (moment c 0)) = bondv s 4
  · simp [a, pv_pair, Vw, posw, bondv, stp, Prod.mk_zero_zero]
  --> a✝² : ¬moment c 0 = 137439215616;  a✝¹ : ¬moment c 0 = Numerics.pair 133152 262144
  --> a✝ : ¬(moment c 0 = Numerics.pair 133152 137248 ∨ moment c 0 = Numerics.pair 133152 133216)
  --> a : ¬moment c 0 = Numerics.pair 133152 133153
  --> ⊢ 4 = 4 ∨ False ∧ s.ω (pv s (moment c 0)) = 1 ∨ 4 = 1 ∧ s.ω (pv s (moment c 0)) = v ∨ 4 = 2 ∧ s.ω (pv s (moment c 0)) = bondv s 0 ∨ 4 = 3 ∧ s.ω (pv s (moment c 0)) = bondv s 4
  · simp

attribute [local irreducible] ci cj cg cw cq terms classes start Numerics.rank Numerics.motion pat moment
theorem no_state (F : Facts) (hJ : Numerics.J = interlayer) (hv : v ∈ Set.Icc 0 Numerics.excluded) (s : GS A Gn Numerics.energy v) : False := by
  obtain ⟨-, -, -, ver, hX, (ok : OpsOK), hr, (co : CosetsOK), fit, cnt, mono, ⟨s0, s1, mem⟩, apa, ⟨ex, neg, slope⟩, -⟩ := F
  --> ver : ∀ p < Numerics.patterns, Numerics.verified p = 1
  --> hX : ∀ l < 10, ∀ f < 8, Numerics.psd (Numerics.dim f l) fun a b => Numerics.X f l a b;  ok : OpsOK
  --> hr : ∀ i < grams, ∀ l < 10, Numerics.row i l + Numerics.rows i l ≤ Numerics.dim (fam i) l
  --> co : CosetsOK
  --> fit : ∀ i < grams + 1, ∀ j < ops, ∀ g < turns i j, ∀ w < parts j, field i ≠ 0 ∨ used j w ≠ 1 ∨ Numerics.fits i j g w = 1
  --> cnt : terms = ∑ i ∈ range (grams + 1), ∑ j ∈ range ops, ∑ g ∈ range (turns i j), ∑ w ∈ range (parts j), Numerics.length i j g w
  --> mono : ∀ n < terms - 1, Numerics.rank (ci n) (cj n) (cg n) (cw n) (cq n) < Numerics.rank (ci (n + 1)) (cj (n + 1)) (cg (n + 1)) (cw (n + 1)) (cq (n + 1))
  --> s0 : start 0 = 0;  s1 : start classes = terms
  --> mem : ∀ c < classes, start c ≤ start (c + 1) ∧ ∀ k < start (c + 1) - start c, Numerics.member c (start c + k) = 1
  --> apa : ∀ c < classes, ∀ k < 7, moment c k / 524288 ≤ moment c k % 524288 ∧ moment c k % 524288 ≤ 262144 ∧ ∀ l < k, Numerics.apart (moment c k / 524288) (moment c l) = 1 ∧ Numerics.apart (moment c k % 524288) (moment c l) = 1
  --> ex : Numerics.excluded ≤ Numerics.V
  --> neg : Numerics.constant + (Numerics.V - Numerics.excluded) * (Numerics.linear - (Numerics.V - Numerics.excluded) * Numerics.quadratic) < 0
  --> slope : Numerics.linear ≤ min 0 ((2 * Numerics.V - Numerics.excluded) * Numerics.quadratic)
  set t := Numerics.V - v with ht
  have t0 : 0 ≤ t := sub_nonneg.2 (hv.2.trans ex)
  let f (i j g w q) := weight i j g * (factor j w 0 + t * factor j w 1) * tval s i j g w (pfirst (pat i j g w) + q)
  have h1 {i j g} (hi : i < grams + 1) (hj : j < ops) (hg : g < turns i j) : ∑ w ∈ range (parts j), ∑ q ∈ range (Numerics.length i j g w), f i j g w q =
      weight i j g * (t ^ (fam j / 4) * ∑ e ∈ range 3, s.ω (star (Ov s i (Numerics.turn i j g) e) * left s (fam j) j 0 e)) := by
    by_cases h : field i = 0; swap
    --> h : ¬field i = 0
    · simp [Numerics.length, Ov, h]
    --> h : field i = 0
    rw [mul_sum (range 3)]; simp only [← s.ω_smul (t ^ _), ← mul_smul_comm, t, left_eq s ok hJ i g _ hj]
    --> ⊢ … = weight i j g * ∑ x ∈ range 3, s.ω (star (Ov s i (Numerics.turn i j g) x) * ∑ w ∈ range (parts j), ↑(if used j w = 1 then factor j w 0 + (Numerics.V - v) * factor j w 1 else 0) • lop (kind j) (mode j w) (fun k => Vs s (slot i j g w k)) x)
    simp only [mul_sum (range (parts j)), map_sum, mul_smul_comm, s.ω_smul]
    --> ⊢ … = weight i j g * ∑ x ∈ range 3, ∑ x_1 ∈ range (parts j), (if used j x_1 = 1 then factor j x_1 0 + (Numerics.V - v) * factor j x_1 1 else 0) * s.ω (… * lop (kind j) (mode j x_1) (fun k => Vs s (slot i j g x_1 k)) x)
    rw [sum_comm (s := range 3), mul_sum]; refine sum_congr rfl fun w hw => ?_
    --> w : ℕ;  hw : w ∈ range (parts j)
    --> ⊢ … = weight i j g * ∑ x ∈ range 3, (if used j w = 1 then factor j w 0 + (Numerics.V - v) * factor j w 1 else 0) * s.ω (… * lop (kind j) (mode j w) (fun k => Vs s (slot i j g w k)) x)
    by_cases u : used j w = 1; swap
    --> u : ¬used j w = 1
    · simp [Numerics.length, u]
    --> u : used j w = 1
    have o (e) : Ov s i (Numerics.turn i j g) e = opv (kind i) (fun k => Vs s (slot i j g w (7 + k))) e := by
      rw [Ov, if_pos h]; unfold opv; congr! 2; refine oprod_congr fun k hk => ?_
      --> a✝ : x✝ ∈ range (Numerics.words (kind i));  k : ℕ;  hk : k < 7
      --> ⊢ lt ((fun k => Vg s (Numerics.turn i j g) (site i k)) k) (Numerics.letter (kind i) e x✝ k) = lt (… k) (Numerics.letter (kind i) e x✝ k)
      simp only [slot, show ¬7 + k < 7 by omega, show 7 + k < 14 by omega, if_true, if_false, Nat.add_sub_cancel_left,
        Vs_act s ((ok.2.2.2 i (lt_of_lt_of_le hi ok.1)).2.1 k hk)]
    simp only [Numerics.length, h, u, and_self, if_true, f, ← mul_sum, o, mul_assoc]
    --> ⊢ weight i j g * ((factor j w 0 + t * factor j w 1) * ∑ i_1 ∈ range (Numerics.pterms (pat i j g w)), tval s i j g w (pfirst (pat i j g w) + i_1)) = weight i j g * ((factor j w 0 + (Numerics.V - v) * factor j w 1) * ∑ i_1 ∈ range 3, s.ω (star (opv (kind i) (fun k => Vs s (slot i j g w (7 + k))) i_1) * lop (kind j) (mode j w) (fun k => Vs s (slot i j g w k)) i_1))
    rw [(fits_spec s ver (by simpa [h, u] using fit i hi j hj g hg w (mem_range.1 hw))).2]
  let S := (range (grams + 1)).sigma fun i => (range ops).sigma fun j => (range (turns i j)).sigma fun g => (range (parts j)).sigma fun w => range (Numerics.length i j g w)
  have h2 : 0 ≤ Numerics.infrared + ∑ p ∈ S, f p.1 p.2.1 p.2.2.1 p.2.2.2.1 p.2.2.2.2 := by
    simp only [S, sum_sigma]
    --> ⊢ 0 ≤ Numerics.infrared + ∑ x ∈ range (grams + 1), ∑ x_1 ∈ range ops, ∑ x_2 ∈ range (turns x x_1), ∑ x_3 ∈ range (parts x_1), ∑ x_4 ∈ range (Numerics.length x x_1 x_2 x_3), f x x_1 x_2 x_3 x_4
    rw [sum_range_succ, sum_eq_zero (s := range ops), add_zero, Numerics.infrared]
    --> ⊢ 0 ≤ (∑ i ∈ range grams, ∑ j ∈ range ops, ∑ g ∈ range (turns i j), if field i ≠ 0 then weight i j g * ((if fam i = 1 then 6 else 4) * Numerics.between (site j 0) (act (Numerics.turn i j g) (site i 0))) else 0) + ∑ x ∈ range grams, …
    · simp only [← sum_add_distrib]
      --> ⊢ 0 ≤ ∑ x ∈ range grams, ∑ x_1 ∈ range ops, ∑ x_2 ∈ range (turns x x_1), ((if field x ≠ 0 then weight x x_1 x_2 * ((if fam x = 1 then 6 else 4) * Numerics.between (site x_1 0) (act (Numerics.turn x x_1 x_2) (site x 0))) else 0) + …)
      refine (gram_pos s ok co hX hr t0).trans_eq (sum_congr rfl fun i hi => sum_congr rfl fun j hj => sum_congr rfl fun g hg => ?_)
      --> i : ℕ;  hi : i ∈ range grams;  j : ℕ;  hj : j ∈ range ops;  g : ℕ;  hg : g ∈ range (turns i j)
      --> ⊢ weight i j g * (t ^ (fam j / 4) * ker s (fam j) j 0 i (Numerics.turn i j g)) = (if field i ≠ 0 then weight i j g * ((if fam i = 1 then 6 else 4) * Numerics.between (site j 0) (act (Numerics.turn i j g) (site i 0))) else 0) + ∑ x ∈ range (parts j), ∑ x_1 ∈ range (Numerics.length i j g x), f i j g x x_1
      rw [mem_range] at hi hj hg
      --> hi : i < grams;  hj : j < ops;  hg : g < turns i j
      rw [h1 (Nat.lt_succ_of_lt hi) hj hg]
      --> ⊢ … = … + weight i j g * (t ^ (fam j / 4) * ∑ e ∈ range 3, s.ω (star (Ov s i (Numerics.turn i j g) e) * left s (fam j) j 0 e))
      by_cases h : field i = 0
      --> h : field i = 0
      · simp [ker, fl, h]
      --> h : ¬field i = 0
      obtain ⟨ji, e⟩ : j ≤ i ∧ fam j = fam i := by by_contra n; /-> n : ¬(j ≤ i ∧ fam j = fam i)  ⊢ False -/ simp only [turns, hi, n, if_true, if_false, Nat.not_lt_zero] at hg
      obtain ⟨-, gd, -, a⟩ := ok.2.2.2 i (hi.trans ok.1)
      --> gd : ∀ k < 7, good (site i k) = 1
      --> a : field i = 0 ∨ fam i = kind i + 1 ∧ kind i < 2 ∧ site i 1 = 32767 ∧ (∀ d < 3, 8 < site i 0 / 32 ^ d % 32 ∧ site i 0 / 32 ^ d % 32 < 24) ∧ ∀ j < i, fam j ≠ fam i ∨ field j ≠ 0
      obtain ⟨a, b, -, c, d⟩ := a.resolve_left h
      --> a : fam i = kind i + 1;  b : kind i < 2
      --> c : ∀ d < 3, 8 < site i 0 / 32 ^ d % 32 ∧ site i 0 / 32 ^ d % 32 < 24
      --> d : ∀ j < i, fam j ≠ fam i ∨ field j ≠ 0
      have h' : field j ≠ 0 := by rcases ji.eq_or_lt with rfl | l; exacts [h, (d j l).resolve_left (not_not.2 e)]
      have bt (a b) : Gn (pos a - pos b) = Numerics.between a b := by clear * -; simp only [Gn, pos, Numerics.between, Numerics.gap, Prod.mk_sub_mk]; /-> ⊢ Numerics.green (↑(a / 1024) - 16 - (↑(b / 1024) - 16)).natAbs (↑(a / 32 % 32) - 16 - (↑(b / 32 % 32) - 16)).natAbs (↑(a % 32) - 16 - (↑(b % 32) - 16)).natAbs = Numerics.green (a / 1024 - b / 1024 + (b / 1024 - a / 1024)) (a / 32 % 32 - b / 32 % 32 + (b / 32 % 32 - a / 32 % 32)) (a % 32 - b % 32 + (b % 32 - a % 32)) -/ congr 1 <;> omega
      have z : fam i / 4 = 0 := by clear * - a b; omega
      simp [ker, Ov, fl, xp, h, h', e, z, pnt_zero, ← (act_spec (gd 0 (by norm_num)) (by have := c 0 (by norm_num); clear * - this; omega) (Numerics.turn i j g)).2.2, bt]
    --> ⊢ ∀ x ∈ range ops, ∑ x_1 ∈ range (turns grams x), ∑ x_2 ∈ range (parts x), ∑ x_3 ∈ range (Numerics.length grams x x_1 x_2), f grams x x_1 x_2 x_3 = 0
    · refine fun j hj => sum_eq_zero fun g hg => ?_
      --> j : ℕ;  hj : j ∈ range ops;  g : ℕ;  hg : g ∈ range (turns grams j)
      --> ⊢ ∑ x ∈ range (parts j), ∑ x_1 ∈ range (Numerics.length grams j g x), f grams j g x x_1 = 0
      rw [mem_range] at hj hg
      --> hj : j < ops;  hg : g < turns grams j
      obtain ⟨a, b⟩ := (ok.2.2.2 j hj).2.2.1.resolve_left fun n => by simp [turns, n.not_gt] at hg
      --> a : fam j % 4 = 3;  b : field j = 0
      have o (g e) : Ov s grams g e = (∑ r ∈ range (Numerics.words 2), I ^ Numerics.phase 2 r) • 1 := by simp [Ov, ok.2.1, ok.2.2.1, opv, oprod, Numerics.letter, lt, sum_smul]
      rw [h1 (Nat.lt_succ_self _) hj hg, sum_eq_zero, mul_zero, mul_zero]; intro e _
      --> e : ℕ;  a✝ : e ∈ range 3
      --> ⊢ s.ω (star (Ov s grams (Numerics.turn grams j g) e) * left s (fam j) j 0 e) = 0
      simp only [o, left, Lop, a, fl, b, if_true, ofReal_zero, zero_smul, add_zero, star_smul, star_one, smul_mul_assoc, one_mul, ← map_smul]
      --> ⊢ s.ω ((if 3 = 0 then LinearMap.id else s.D) (star (∑ r ∈ range (Numerics.words 2), I ^ Numerics.phase 2 r) • Ov s j 0 e)) = 0
      exact stationary s (s.Loc.smul_mem (Ov_loc s _ _ _).1 _)
  have seg (n) (hn : n ≤ classes) : (∀ F : ℕ → ℝ, ∑ k ∈ range (start n), F k = ∑ c ∈ range n, ∑ k ∈ range (start (c + 1) - start c), F (start c + k)) ∧
      ∀ k < start n, ∃ c, Numerics.member c k = 1 := by
    clear * - s0 mem hn
    induction n with
    --> hn : 0 ≤ classes
    --> ⊢ (∀ (F : ℕ → ℝ), ∑ k ∈ range (start 0), F k = ∑ c ∈ range 0, …) ∧ ∀ k < start 0, ∃ c, Numerics.member c k = 1
    | zero => simp [s0]
    | succ n ih =>
      --> ih : n ≤ classes → (∀ (F : ℕ → ℝ), ∑ k ∈ range (start n), F k = ∑ c ∈ range n, ∑ k ∈ range (start (c + 1) - start c), F (start c + k)) ∧ ∀ k < start n, ∃ c, Numerics.member c k = 1
      --> hn : n + 1 ≤ classes
      --> ⊢ (∀ (F : ℕ → ℝ), ∑ k ∈ range (start (n + 1)), F k = ∑ c ∈ range (n + 1), …) ∧ ∀ k < start (n + 1), ∃ c, Numerics.member c k = 1
      obtain ⟨a, b⟩ := ih (by omega)
      --> a : ∀ (F : ℕ → ℝ), ∑ k ∈ range (start n), F k = ∑ c ∈ range n, ∑ k ∈ range (start (c + 1) - start c), F (start c + k)
      --> b : ∀ k < start n, ∃ c, Numerics.member c k = 1
      refine ⟨fun F => by rw [sum_range_succ, ← a, ← sum_range_add, Nat.add_sub_cancel' (mem n hn).1], fun k hk => ?_⟩
      --> k : ℕ;  hk : k < start (n + 1)
      rcases lt_or_ge k (start n) with h | h
      --> h : k < start n
      exacts [b k h, ⟨n, Nat.add_sub_cancel' h ▸ (mem n hn).2 (k - start n) (by omega)⟩]
  have h3 : ∑ p ∈ S, f p.1 p.2.1 p.2.2.1 p.2.2.2.1 p.2.2.2.2 = ∑ c ∈ range classes, total c 0 * mom s c + t * ∑ c ∈ range classes, total c 1 * mom s c := by
    obtain ⟨a, b⟩ := s1 ▸ seg _ le_rfl
    --> a : ∀ (F : ℕ → ℝ), ∑ k ∈ range terms, F k = ∑ c ∈ range classes, ∑ k ∈ range (start (c + 1) - start c), F (start c + k)
    --> b : ∀ k < terms, ∃ c, Numerics.member c k = 1
    let e (n) : Σ _ _ _ _ : ℕ, ℕ := ⟨ci n, cj n, cg n, cw n, cq n⟩
    have inj : Set.InjOn e (range terms) := by
      have := strictMonoOn_Iic_of_lt_succ (ψ := fun n => Numerics.rank (ci n) (cj n) (cg n) (cw n) (cq n)) mono
      --> this : StrictMonoOn (fun n => Numerics.rank (ci n) (cj n) (cg n) (cw n) (cq n)) (Set.Iic (terms - 1))
      exact fun x hx y hy h => this.injOn (Nat.le_sub_one_of_lt (mem_range.1 hx)) (Nat.le_sub_one_of_lt (mem_range.1 hy))
        (congrArg (fun p : Σ _ _ _ _ : ℕ, ℕ => Numerics.rank p.1 p.2.1 p.2.2.1 p.2.2.2.1 p.2.2.2.2) h)
    have : (range terms).image e = S := by
      refine eq_of_subset_of_card_le (image_subset_iff.2 fun n hn => ?_) ?_
      --> n : ℕ;  hn : n ∈ range terms  ⊢ e n ∈ S
      · obtain ⟨c, h⟩ := b n (mem_range.1 hn)
        --> c : ℕ;  h : Numerics.member c n = 1
        obtain ⟨a1, a2, a3, a4, a5, -⟩ := ite_one.1 h
        --> a1 : ci n < grams + 1;  a2 : cj n < ops;  a3 : cg n < turns (ci n) (cj n);  a4 : cw n < parts (cj n)
        --> a5 : cq n < Numerics.length (ci n) (cj n) (cg n) (cw n)
        simp only [S, e, mem_sigma, mem_range]; /-> ⊢ ci n < grams + 1 ∧ cj n < ops ∧ cg n < turns (ci n) (cj n) ∧ cw n < parts (cj n) ∧ cq n < Numerics.length (ci n) (cj n) (cg n) (cw n) -/ exact ⟨a1, a2, a3, a4, a5⟩
      --> ⊢ #S ≤ #(image e (range terms))
      · simp only [card_image_of_injOn inj, S, card_sigma, card_range]; /-> ⊢ ∑ x ∈ range (grams + 1), ∑ x_1 ∈ range ops, ∑ x_2 ∈ range (turns x x_1), ∑ x_3 ∈ range (parts x_1), Numerics.length x x_1 x_2 x_3 ≤ terms -/ exact cnt.ge
    rw [← this, sum_image inj, a]; simp only [total, sum_mul, mul_sum, ← sum_add_distrib]
    --> ⊢ ∑ c ∈ range classes, ∑ k ∈ range (start (c + 1) - start c), f (e (start c + k)).fst (e (start c + k)).snd.fst (e (start c + k)).snd.snd.fst (e (start c + k)).snd.snd.snd.fst (e (start c + k)).snd.snd.snd.snd = ∑ x ∈ range classes, ∑ x_1 ∈ range (start (x + 1) - start x), (Numerics.share 0 (start x + x_1) * mom s x + t * (Numerics.share 1 (start x + x_1) * mom s x))
    refine sum_congr rfl fun c hc => sum_congr rfl fun k hk => ?_
    --> c : ℕ;  hc : c ∈ range classes;  k : ℕ;  hk : k ∈ range (start (c + 1) - start c)
    --> ⊢ … = Numerics.share 0 (start c + k) * mom s c + t * (Numerics.share 1 (start c + k) * mom s c)
    rw [mem_range] at hc hk
    --> hc : c < classes;  hk : k < start (c + 1) - start c
    have h := (mem c hc).2 k hk
    --> h : Numerics.member c (start c + k) = 1
    obtain ⟨a1, a2, a3, a4, a5, -⟩ := ite_one.1 h
    --> a1 : ci (start c + k) < grams + 1;  a2 : cj (start c + k) < ops
    --> a3 : cg (start c + k) < turns (ci (start c + k)) (cj (start c + k))
    --> a4 : cw (start c + k) < parts (cj (start c + k))
    --> a5 : cq (start c + k) < Numerics.length (ci (start c + k)) (cj (start c + k)) (cg (start c + k)) (cw (start c + k))
    have ft := (fit _ a1 _ a2 _ a3 _ a4).resolve_left (fun n => by simp [Numerics.length, n] at a5) |>.resolve_left fun n => by simp [Numerics.length, n] at a5
    --> ft : Numerics.fits (ci (start c + k)) (cj (start c + k)) (cg (start c + k)) (cw (start c + k)) = 1
    simp only [Numerics.share, belongs_spec s (fun k hk => ⟨(apa c hc k hk).1.trans (apa c hc k hk).2.1, (apa c hc k hk).2⟩) (fits_spec s ver ft).1 h, f, e]; ring
  have h4 (d) : ∑ c ∈ range classes, total c d * mom s c ≤ Numerics.upper d - t * Numerics.kept 1 d := by
    have k {a b c : ℝ} (h : |b| ≤ c) : a * b ≤ |a| * c := by grw [le_abs_self (a * b), abs_mul, h]
    have : ∑ c ∈ range classes, total c d * mom s c ≤ Numerics.kept 0 d + Numerics.kept 1 d * v + Numerics.kept 2 d * bondv s 0 + Numerics.kept 3 d * bondv s 4 +
        ∑ c ∈ range classes, if special c = 4 then |total c d| * Numerics.size c else 0 := by
      simp only [Numerics.kept, sum_mul, ← sum_add_distrib]; refine sum_le_sum fun c hc => ?_
      --> c : ℕ;  hc : c ∈ range classes
      --> ⊢ total c d * mom s c ≤ (if special c = 0 then total c d else 0) + (if special c = 1 then total c d else 0) * v + (if special c = 2 then total c d else 0) * bondv s 0 + (if special c = 3 then total c d else 0) * bondv s 4 + …
      rcases mom_special s c with h | h | h | h | h <;> simp only [h, Nat.reduceEqDiff, if_true, if_false, zero_mul, zero_add, add_zero, mul_one, le_rfl, one_ne_zero, zero_ne_one]
      --> h : special c = 4  ⊢ total c d * mom s c ≤ |total c d| * ↑(Numerics.size c)
      exact k (mom_le s fun k hk h => le_antisymm (apa c (mem_range.1 hc) k hk).2.1 (h.ge.trans (apa c (mem_range.1 hc) k hk).1))
    have en : bondv s 0 / 2 + interlayer / 4 * bondv s 4 ≤ Numerics.energy := by
      refine le_trans (le_of_eq ?_) ((sum_congr rfl fun d _ => congrArg _ (bond_eq s d)).ge.trans s.energy)
      --> ⊢ bondv s 0 / 2 + interlayer / 4 * bondv s 4 = ∑ d, Jd d / 8 * bondv s (if d < 4 then 0 else 4)
      simp [Fin.sum_univ_six, Jd]; /-> ⊢ … = 8⁻¹ * bondv s 0 + 8⁻¹ * bondv s 0 + 8⁻¹ * bondv s 0 + 8⁻¹ * bondv s 0 + interlayer / 8 * bondv s 4 + interlayer / 8 * bondv s 4 -/ ring
    simp only [Numerics.upper, hJ, t]
    --> ⊢ … ≤ (Numerics.kept 0 d + Numerics.kept 1 d * Numerics.V + 2 * max (Numerics.kept 2 d) 0 * Numerics.energy + 3 * |Numerics.kept 2 d - max (Numerics.kept 2 d) 0| + 3 * |Numerics.kept 3 d - max (Numerics.kept 2 d) 0 * interlayer / 2| + ∑ c ∈ range classes, if special c = 4 then |total c d| * ↑(Numerics.size c) else 0) - (Numerics.V - v) * Numerics.kept 1 d
    linarith only [this, mul_le_mul_of_nonneg_left en (le_max_right (Numerics.kept 2 d) 0), k (a := Numerics.kept 2 d - max (Numerics.kept 2 d) 0) (bond_le s 0),
      k (a := Numerics.kept 3 d - max (Numerics.kept 2 d) 0 * interlayer / 2) (bond_le s 4)]
  have h5 : Numerics.linear ≤ (t + (Numerics.V - Numerics.excluded)) * Numerics.quadratic := by
    rw [le_min_iff] at slope
    --> slope : Numerics.linear ≤ 0 ∧ Numerics.linear ≤ (2 * Numerics.V - Numerics.excluded) * Numerics.quadratic
    rcases le_total 0 Numerics.quadratic with h | h
    --> h : 0 ≤ Numerics.quadratic
    · exact slope.1.trans (mul_nonneg (add_nonneg t0 (sub_nonneg.2 ex)) h)
    --> h : Numerics.quadratic ≤ 0
    · exact slope.2.trans (mul_le_mul_of_nonpos_right (by linarith only [ht, hv.1]) h)
  have h6 := mul_le_mul_of_nonneg_left h5 (show 0 ≤ t - (Numerics.V - Numerics.excluded) by linarith only [ht, hv.2])
  --> h6 : (t - (Numerics.V - Numerics.excluded)) * Numerics.linear ≤ (t - (Numerics.V - Numerics.excluded)) * ((t + (Numerics.V - Numerics.excluded)) * Numerics.quadratic)
  simp only [Numerics.constant, Numerics.linear, Numerics.quadratic] at h6 neg
  --> neg : Numerics.infrared + Numerics.upper 0 + (Numerics.V - Numerics.excluded) * (Numerics.upper 1 - Numerics.kept 1 0 - (Numerics.V - Numerics.excluded) * Numerics.kept 1 1) < 0
  --> h6 : … * (Numerics.upper 1 - Numerics.kept 1 0) ≤ … * (… * Numerics.kept 1 1)
  linarith only [h2, h3, h4 0, mul_le_mul_of_nonneg_left (h4 1) t0, h6, neg]

theorem green_facts (F : Facts) (hJ : Numerics.J = interlayer) : GreenBound Gn := by
  obtain ⟨-, -, ⟨a, b, c⟩, -⟩ := F
  --> a : Numerics.node 0 = 0;  b : 0 < Numerics.node Numerics.nodes
  --> c : ∀ k < Numerics.nodes, 0 ≤ Numerics.node k ∧ Numerics.node k ≤ Numerics.node (k + 1) ∧ (Numerics.order k < 6000 ∨ ↑(Numerics.order k) ≤ Numerics.node k) ∧ (Numerics.orderz k < 6000 ∨ ↑(Numerics.orderz k) ≤ Numerics.node k * Numerics.J)
  rw [hJ] at c
  --> c : ∀ k < Numerics.nodes, 0 ≤ Numerics.node k ∧ … ∧ … ∧ (Numerics.orderz k < 6000 ∨ ↑(Numerics.orderz k) ≤ Numerics.node k * interlayer)
  convert green_bound _ _ _ _ a b c using 2 with x
  --> x : Z3
  --> ⊢ Gn x = (∑ k ∈ range Numerics.nodes, (Numerics.node (k + 1) - Numerics.node k) * (heat (Numerics.node k) (Numerics.order k) x.1 * heat (Numerics.node k) (Numerics.order k) x.2.1 * heat (Numerics.node k * interlayer) (Numerics.orderz k) x.2.2) + tailC (Numerics.node Numerics.nodes) * (3375 * if x = 0 then 1 else 0)) / 4
  simp only [Gn, Numerics.green, Numerics.heatx, Numerics.heatz, Numerics.heat, heat, pois, binom, Numerics.binomials, Numerics.binomial, Numerics.fact, hJ, tailC,
    Int.natAbs_eq_zero, Prod.ext_iff, Prod.fst_zero, Prod.snd_zero]
end Neel
end

/-! ## The energy of the trial state -/
noncomputable section
namespace Neel
set_option maxHeartbeats 800000
open Finset Complex Matrix
open Numerics (apartby coupling spot inside onesite)
abbrev M2 := Matrix (Fin 2) (Fin 2) ℂ
def sgv (i : Fin 2) : ℝ := ![1, -1] i
def chg (i j : Fin 2) : Fin 3 := !![0, 1; 2, 0] i j
def part (M : M2) (s : Fin 3) (φ : ℝ) : M2 := .of fun i j => (if chg i j = s then M i j else 0) * exp ((φ * ((sgv i + sgv j) / 2) : ℝ) * I)
section Tensor
variable {Λ : Type} [Fintype Λ] [DecidableEq Λ]
def tens (M : Λ → M2) : Operator Λ := .of fun s t => ∏ x, M x (s x) (t x)
lemma tens_mul (M N : Λ → M2) : tens M * tens N = tens fun x => M x * N x := by
  ext s t; simp only [tens, Matrix.mul_apply, of_apply, ← prod_mul_distrib]; /-> s t : Λ → Fin (twoS + 1)  ⊢ ∑ j, ∏ x, M x (s x) (j x) * N x (j x) (t x) = ∏ x, ∑ j, M x (s x) j * N x j (t x) -/ exact (Fintype.prod_sum fun x k => M x (s x) k * N x k (t x)).symm
lemma tens_star (M : Λ → M2) : star (tens M) = tens fun x => star (M x) := by ext s t; /-> s t : Λ → Fin (twoS + 1)  ⊢ star (tens M) s t = tens (fun x => star (M x)) s t -/ simp [tens]
lemma tens_one : tens (fun _ : Λ => 1) = 1 := by ext s t; /-> s t : Λ → Fin (twoS + 1)  ⊢ tens (fun x => 1) s t = 1 s t -/ simp [tens, Matrix.one_apply, prod_ite_zero, funext_iff]
lemma onSite_tens (M : M2) (x : Λ) : onSite M x = tens fun y => if y = x then M else 1 := by
  ext s t; simp only [tens, of_apply]
  --> s t : Λ → Fin (twoS + 1)  ⊢ onSite M x s t = ∏ x_1, (if x_1 = x then M else 1) (s x_1) (t x_1)
  rw [← mul_prod_erase _ _ (mem_univ x), prod_congr rfl fun y h => by rw [if_neg (ne_of_mem_erase h)]]
  --> ⊢ onSite M x s t = (if x = x then M else 1) (s x) (t x) * ∏ y ∈ univ.erase x, 1 (s y) (t y)
  simp [onSite, Matrix.one_apply, prod_ite_zero]
def layer (θ : Λ → Λ → ℝ) : Operator Λ := diagonal fun s => exp (-((∑ x, ∑ y, θ x y * sgv (s x) * sgv (s y) / 4 : ℝ) * I))
lemma layer_unit (θ : Λ → Λ → ℝ) : star (layer θ) * layer θ = 1 := by
  simp only [layer, star_eq_conjTranspose, diagonal_conjTranspose, diagonal_mul_diagonal, Pi.star_apply, star_def, ← Complex.exp_conj, map_neg, map_mul, conj_ofReal, conj_I, ← exp_add]; /-> ⊢ (diagonal fun i => cexp (-(↑(∑ x, ∑ y, θ x y * sgv (i x) * sgv (i y) / 4) * -I) + -(↑(∑ x, ∑ y, θ x y * sgv (i x) * sgv (i y) / 4) * I))) = 1 -/ simp
lemma layer_conj {θ : Λ → Λ → ℝ} (hθ : ∀ x y, θ x y = θ y x) {n : ℕ} {c : Fin n → Λ} (hc : c.Injective) {M : Λ → M2} (hM : ∀ x, (¬∃ k, c k = x) → M x = 1) :
    star (layer θ) * tens M * layer θ = ∑ u : Fin n → Fin 3, tens fun x => part (M x) (c.extend u 0 x) (∑ k, θ x (c k) * Numerics.flip (u k)) := by
  ext s t
  --> s t : Λ → Fin (twoS + 1)  ⊢ (star (layer θ) * tens M * layer θ) s t = (∑ u, …) s t
  simp only [layer, star_eq_conjTranspose, diagonal_conjTranspose, mul_diagonal, diagonal_mul, Matrix.sum_apply, tens, of_apply, part, prod_mul_distrib]
  --> ⊢ (star (fun s => cexp (-(↑(∑ x, ∑ y, θ x y * sgv (s x) * sgv (s y) / 4) * I))) s * ∏ x, M x (s x) (t x)) * cexp (-(↑(∑ x, ∑ y, θ x y * sgv (t x) * sgv (t y) / 4) * I)) = ∑ c_1, (∏ x, if chg (s x) (t x) = Function.extend c c_1 0 x then M x (s x) (t x) else 0) * ∏ x, cexp (↑((∑ k, θ x (c k) * Numerics.flip ↑(c_1 k)) * ((sgv (s x) + sgv (t x)) / 2)) * I)
  by_cases h : ∀ x, (¬∃ k, c k = x) → s x = t x; swap
  --> h : ¬∀ (x : Λ), (¬∃ k, c k = x) → s x = t x
  · simp only [not_forall] at h; obtain ⟨x, a, b⟩ := h
    --> x : Λ;  a : ¬∃ k, c k = x;  b : ¬s x = t x
    rw [prod_eq_zero (mem_univ x) (by simp [hM x a, b]), sum_eq_zero (ι := Fin n → Fin 3) fun u _ => by rw [prod_eq_zero (mem_univ x) (by simp [hM x a, b]), zero_mul]]; /-> ⊢ star (fun s => cexp (-(↑(∑ x, ∑ y, θ x y * sgv (s x) * sgv (s y) / 4) * I))) s * 0 * cexp (-(↑(∑ x, ∑ y, θ x y * sgv (t x) * sgv (t y) / 4) * I)) = 0 -/ simp
  --> h : ∀ (x : Λ), (¬∃ k, c k = x) → s x = t x
  have z (x) (a : ¬∃ k, c k = x) : chg (s x) (t x) = 0 := by rw [h x a]; /-> ⊢ chg (t x) (t x) = 0 -/ exact (by decide : ∀ i, chg i i = 0) _
  rw [Fintype.sum_eq_single (fun k => chg (s (c k)) (t (c k))) fun u hu => by
    --> u : Fin n → Fin 3;  hu : u ≠ fun k => chg (s (c k)) (t (c k))
    --> ⊢ (∏ x, if chg (s x) (t x) = Function.extend c u 0 x then M x (s x) (t x) else 0) * ∏ x, cexp (↑((∑ k, θ x (c k) * Numerics.flip ↑(u k)) * ((sgv (s x) + sgv (t x)) / 2)) * I) = 0
    obtain ⟨k, hk⟩ := Function.ne_iff.1 hu
    --> k : Fin n;  hk : u k ≠ chg (s (c k)) (t (c k))
    rw [prod_eq_zero (mem_univ (c k)) (by rw [hc.extend_apply, if_neg hk.symm]), zero_mul]]
  --> ⊢ … = (∏ x, if chg (s x) (t x) = Function.extend c (fun k => chg (s (c k)) (t (c k))) 0 x then M x (s x) (t x) else 0) * ∏ x, cexp (↑((∑ k, θ x (c k) * Numerics.flip ↑((fun k => chg (s (c k)) (t (c k))) k)) * ((sgv (s x) + sgv (t x)) / 2)) * I)
  have e1 (x) : c.extend (fun k => chg (s (c k)) (t (c k))) 0 x = chg (s x) (t x) := by
    by_cases a : ∃ k, c k = x
    --> a : ∃ k, c k = x
    · obtain ⟨k, rfl⟩ := a; /-> k : Fin n  ⊢ Function.extend c (fun k => chg (s (c k)) (t (c k))) 0 (c k) = chg (s (c k)) (t (c k)) -/ rw [hc.extend_apply]
    --> a : ¬∃ k, c k = x
    · rw [Function.extend_apply' _ _ _ a, z x a]; /-> ⊢ 0 x = 0 -/ rfl
  have f (i j) : Numerics.flip (chg i j) = (sgv i - sgv j) / 2 := by fin_cases i <;> fin_cases j <;> norm_num [chg, sgv, Numerics.flip]
  have e2 (x) : ∑ k, θ x (c k) * Numerics.flip (chg (s (c k)) (t (c k))) = ∑ y, θ x y * ((sgv (s y) - sgv (t y)) / 2) :=
    Fintype.sum_of_injective c hc _ _ (fun y a => by simp [h y a]) fun k => by rw [f]
  have e3 : ∑ x, (∑ y, θ x y * ((sgv (s y) - sgv (t y)) / 2)) * ((sgv (s x) + sgv (t x)) / 2) =
      ∑ x, ∑ y, θ x y * sgv (s x) * sgv (s y) / 4 - ∑ x, ∑ y, θ x y * sgv (t x) * sgv (t y) / 4 := by
    rw [← sub_eq_zero, ← sub_eq_zero.2 (sum_comm (s := univ) (t := univ) (f := fun x y => θ x y * sgv (t x) * sgv (s y) / 4))]
    --> ⊢ … - (… - …) = ∑ x, ∑ y, θ x y * sgv (t x) * sgv (s y) / 4 - ∑ y, ∑ x, θ x y * sgv (t x) * sgv (s y) / 4
    simp only [sum_mul, ← sum_sub_distrib]; congr! 2 with x _ y; rw [hθ y x]; /-> x : Λ;  a✝¹ : x ∈ univ;  y : Λ;  a✝ : y ∈ univ  ⊢ … * ((sgv (s x) + sgv (t x)) / 2) - (θ x y * sgv (s x) * sgv (s y) / 4 - θ x y * sgv (t x) * sgv (t y) / 4) = θ x y * sgv (t x) * sgv (s y) / 4 - θ x y * sgv (t y) * sgv (s x) / 4 -/ ring
  simp only [e1, e2, if_true, ← exp_sum, ← sum_mul, ← ofReal_sum, e3, Pi.star_apply, star_def, ← Complex.exp_conj, map_neg, map_mul, conj_ofReal, conj_I, ofReal_sub]
  --> ⊢ (cexp (-(… * -I)) * ∏ x, M x (s x) (t x)) * … = (∏ x, M x (s x) (t x)) * cexp ((↑(∑ x, ∑ y, θ x y * sgv (s x) * sgv (s y) / 4) - ↑(∑ x, ∑ y, θ x y * sgv (t x) * sgv (t y) / 4)) * I)
  rw [mul_right_comm, ← exp_add, mul_comm]; congr 2; /-> ⊢ -… + -… = … * I -/ ring
def plus : (Λ → Sp) → ℂ := fun _ => ∏ _x : Λ, (1 + I) / 2
def half (M : M2) : ℂ := ∑ i, ∑ j, M i j / 2
lemma ev_plus (M : Λ → M2) : ev plus (tens M) = (∏ x, half (M x)).re := by
  refine congrArg re ?_
  --> ⊢ star plus ⬝ᵥ tens M *ᵥ plus = ∏ x, half (M x)
  simp only [half, Fintype.prod_sum, dotProduct, mulVec, mul_sum, Pi.star_apply, plus, tens, of_apply, star_prod, ← prod_mul_distrib]
  --> ⊢ ∑ x, ∑ x_1, ∏ x_2, star ((1 + I) / 2) * (M x_2 (x x_2) (x_1 x_2) * ((1 + I) / 2)) = ∑ x, ∑ x_1, ∏ i, M i (x i) (x_1 i) / 2
  refine sum_congr rfl fun s _ => sum_congr rfl fun t _ => prod_congr rfl fun x _ => ?_
  --> s : Λ → Sp;  x✝² : s ∈ univ;  t : Λ → Sp;  x✝¹ : t ∈ univ;  x : Λ;  x✝ : x ∈ univ
  --> ⊢ star ((1 + I) / 2) * (M x (s x) (t x) * ((1 + I) / 2)) = M x (s x) (t x) / 2
  simp; /-> ⊢ (1 + -I) / 2 * (M x (s x) (t x) * ((1 + I) / 2)) = M x (s x) (t x) / 2 -/ linear_combination -M x (s x) (t x) / 4 * I_mul_I
end Tensor
def turn : M2 := !![(1 + I) / 2, (1 - I) / 2; (1 - I) / 2, (1 + I) / 2]
def stagger : M2 := !![(1 + I) / 2, (I - 1) / 2; (1 - I) / 2, -(1 + I) / 2]
def basic (m : ℕ) : M2 := if m = 0 then 1 else if m = 1 then !![0, 1; 1, 0] else if m = 2 then !![0, 1; -1, 0] else !![-I, 0; 0, I]
macro "two_by_two" : tactic => `(tactic| (ext i j; fin_cases i <;> fin_cases j <;>
  norm_num [Matrix.mul_apply, Fin.sum_univ_two, turn, stagger, basic, part, chg, map_ofNat, Complex.ext_iff]))
lemma turn_unit : star turn * turn = 1 := by two_by_two
lemma stagger_unit : star stagger * stagger = 1 := by two_by_two
lemma half_eq (m : ℕ) (u s : Fin 3) (a b : ℝ) : half (part (star turn * part (basic m) u a * turn) s b) = onesite m u a.cos a.sin s b.cos b.sin := by
  have p (M : M2) (s : Fin 3) (a : ℝ) : part M s a = !![if s = 0 then M 0 0 * (a.cos + a.sin * I) else 0, if s = 1 then M 0 1 else 0;
      if s = 2 then M 1 0 else 0, if s = 0 then M 1 1 * (a.cos - a.sin * I) else 0] := by
    ext i j; simp only [part, of_apply, exp_mul_I]; /-> i j : Fin 2  ⊢ (if chg i j = s then M i j else 0) * (cos ↑(a * ((sgv i + sgv j) / 2)) + sin ↑(a * ((sgv i + sgv j) / 2)) * I) = ![![…, if s = 1 then M 0 1 else 0], ![if s = 2 then M 1 0 else 0, …]] i j -/ fin_cases i <;> fin_cases j <;> fin_cases s <;> simp [chg, sgv, sub_eq_add_neg]
  have t (a b c d : ℂ) : star turn * !![a, b; c, d] * turn = !![(a + d + I * (c - b)) / 2, (b + c + I * (d - a)) / 2; (b + c - I * (d - a)) / 2, (a + d - I * (c - b)) / 2] := by
    ext i j; /-> i j : Fin 2  ⊢ (star turn * !![a, b; c, d] * turn) i j = … i j -/ fin_cases i <;> fin_cases j <;> simp [Matrix.mul_apply, turn, map_ofNat] <;> grind [I_mul_I]
  rw [p _ u, t, p]; generalize a.cos = ca, a.sin = sa, b.cos = cb, b.sin = sb
  --> ca sa cb sb : ℝ  ⊢ (long)
  obtain h | h | h | h : m = 0 ∨ m = 1 ∨ m = 2 ∨ m ≠ 0 ∧ m ≠ 1 ∧ m ≠ 2 := by omega
  all_goals clear p t; fin_cases u <;> fin_cases s <;> simp [half, basic, onesite, Numerics.flip, h] <;> grind [I_mul_I]

variable {L : ℕ} [NeZero L]
def ang (l : ℕ) (x y : Site L) : ℝ := apartby l (x - y).1.valMinAbs.natAbs (x - y).2.1.valMinAbs.natAbs (x - y).2.2.valMinAbs.natAbs
lemma ang_symm (l) (x y : Site L) : ang l x y = ang l y x := by
  unfold ang; rw [← neg_sub]; /-> ⊢ apartby l (-(y - x)).1.valMinAbs.natAbs (-(y - x)).2.1.valMinAbs.natAbs (-(y - x)).2.2.valMinAbs.natAbs = apartby l (y - x).1.valMinAbs.natAbs (y - x).2.1.valMinAbs.natAbs (y - x).2.2.valMinAbs.natAbs -/ simp only [Prod.fst_neg, Prod.snd_neg, ZMod.natAbs_valMinAbs_neg]
def cube (p : ℕ) : Z3 := ((p / 361 : ℕ) - 9, (p / 19 % 19 : ℕ) - 9, (p % 19 : ℕ) - 9)
def SpotsOK (d : ℕ) : Prop := spot d 0 = 3429 ∧ spot d 6 = 3429 + 19 ^ (2 - d) ∧
  (∀ k < 12, (∀ a < 3, 6 < spot d k / 19 ^ a % 19 ∧ spot d k / 19 ^ a % 19 < 12) ∧ spot d k < 6859 ∧ ∀ l < k, spot d l ≠ spot d k) ∧
  ∀ p < 6859, inside d p ≠ 0 ∨ coupling 1 p (spot d 0) = 0 ∧ coupling 1 p (spot d 6) = 0 ∧
    (∑ k ∈ range 6, |coupling 0 p (spot d k)| = 0 ∨ ∑ k ∈ range 6, |coupling 0 p (spot d (6 + k))| = 0)
def state0 (L : ℕ) [NeZero L] : (Site L → Sp) → ℂ := layer (ang 1) *ᵥ tens (fun _ => turn) *ᵥ layer (ang 0) *ᵥ plus
lemma sum_digits (n : ℕ) (f : (Fin n → Fin 3) → ℝ) : ∑ u, f u = ∑ u ∈ range (3 ^ n), f fun k => ⟨u / 3 ^ k.1 % 3, by omega⟩ := by
  rw [sum_range, ← Equiv.sum_comp finFunctionFinEquiv.symm]; /-> ⊢ ∑ i, f (finFunctionFinEquiv.symm i) = ∑ i, f fun k => ⟨↑i / 3 ^ ↑k % 3, ⋯⟩ -/ rfl
lemma bond_value (hL : 200 < L) {d} (ok : SpotsOK d) (x : Site L) : ∑ t ∈ range 3,
    ev (state0 L) (onSite (basic (t + 1)) x * onSite (basic (2 * t % 3 + 1)) (x + toSite L (cube (spot d 6)))) = -4 * Numerics.bond d := by
  obtain ⟨s0, -, sp, out⟩ := ok
  --> s0 : spot d 0 = 3429
  --> sp : ∀ k < 12, (∀ a < 3, 6 < spot d k / 19 ^ a % 19 ∧ spot d k / 19 ^ a % 19 < 12) ∧ spot d k < 6859 ∧ ∀ l < k, spot d l ≠ spot d k
  --> out : ∀ p < 6859, inside d p ≠ 0 ∨ coupling 1 p (spot d 0) = 0 ∧ coupling 1 p (spot d 6) = 0 ∧ (∑ k ∈ range 6, |coupling 0 p (spot d k)| = 0 ∨ ∑ k ∈ range 6, |coupling 0 p (spot d (6 + k))| = 0)
  obtain ⟨K, hK, eK⟩ : ∃ K : Finset ℕ, (∀ k, k ∈ K ↔ k < 6859) ∧ range 6859 = K := ⟨_, fun k => mem_range, rfl⟩
  let P (p) := x + toSite L (cube p)
  let c (k : Fin 12) := P (spot d k)
  have sl (k : Fin 12) := (sp k k.2).2.1
  --> sl : ∀ (k : Fin 12), spot d ↑k < 6859
  have Pj {p q} (hp : p < 6859) (hq : q < 6859) (h : P p = P q) : p = q := by
    have w {p} (hp : p < 6859) : Within 9 (cube p) := by clear * - hp; simp only [Within, cube, abs_le]; /-> ⊢ (-9 ≤ ↑(p / 361) - 9 ∧ ↑(p / 361) - 9 ≤ 9) ∧ (-9 ≤ ↑(p / 19 % 19) - 9 ∧ ↑(p / 19 % 19) - 9 ≤ 9) ∧ -9 ≤ ↑(p % 19) - 9 ∧ ↑(p % 19) - 9 ≤ 9 -/ omega
    have := toSite_inj (by omega) (w hp) (w hq) (add_left_cancel h)
    --> this : cube p = cube q
    clear * - this; simp only [cube, Prod.mk.injEq] at this; /-> this : ↑(p / 361) - 9 = ↑(q / 361) - 9 ∧ ↑(p / 19 % 19) - 9 = ↑(q / 19 % 19) - 9 ∧ ↑(p % 19) - 9 = ↑(q % 19) - 9 -/ omega
  have ci : c.Injective := fun k l h => by
    --> k l : Fin 12;  h : c k = c l  ⊢ k = l
    have := Pj (sl k) (sl l) h; have := (sp k k.2).2.2 l; have := (sp l l.2).2.2 k; /-> this✝¹ : spot d ↑k = spot d ↑l;  this✝ : ↑l < ↑k → spot d ↑l ≠ spot d ↑k;  this : ↑k < ↑l → spot d ↑k ≠ spot d ↑l -/ omega
  have an (l) {p} (hp : p < 6859) (k) : ang l (P p) (c k) = coupling l p (spot d k) := by
    have v {a b : ℕ} (ha : a < 19) (hb : b < 19) : (((a - 9 - (b - 9) : ℤ) : ZMod L)).valMinAbs.natAbs = Numerics.absdiff a b := by
      clear * - ha hb hL
      rw [(ZMod.valMinAbs_spec _ _).2 ⟨rfl, by constructor <;> omega⟩, Numerics.absdiff]; /-> ⊢ (↑a - 9 - (↑b - 9)).natAbs = a - b + (b - a) -/ omega
    have := sl k
    --> this : spot d ↑k < 6859
    simp only [ang, c, P, add_sub_add_left_eq_sub, ← toSite_sub, coupling]; /-> ⊢ apartby l (toSite L (cube p - cube (spot d ↑k))).1.valMinAbs.natAbs (toSite L (cube p - cube (spot d ↑k))).2.1.valMinAbs.natAbs (toSite L (cube p - cube (spot d ↑k))).2.2.valMinAbs.natAbs = apartby l (Numerics.absdiff (p / 361) (spot d ↑k / 361)) (Numerics.absdiff (p / 19 % 19) (spot d ↑k / 19 % 19)) (Numerics.absdiff (p % 19) (spot d ↑k % 19)) -/ congr 1 <;> exact v (by omega) (by omega)
  have far (l z k) (h : ¬∃ p < 6859, P p = z) : ang l z (c k) = 0 := if_neg fun a => h <| by
    --> l : ℕ;  z : Site L;  k : Fin 12;  h : ¬∃ p < 6859, P p = z
    --> a : (z - c k).1.valMinAbs.natAbs < 8 ∧ (z - c k).2.1.valMinAbs.natAbs < 8 ∧ (z - c k).2.2.valMinAbs.natAbs < 8
    --> ⊢ ∃ p < 6859, P p = z
    obtain ⟨q, e, a⟩ : ∃ q : Z3, toSite L q = z - c k ∧ q.1.natAbs < 8 ∧ q.2.1.natAbs < 8 ∧ q.2.2.natAbs < 8 :=
      ⟨((z - c k).1.valMinAbs, (z - c k).2.1.valMinAbs, (z - c k).2.2.valMinAbs), by simp only [toSite, ZMod.coe_valMinAbs], a⟩
    obtain ⟨b, b', -⟩ := sp k k.2
    --> b : ∀ a < 3, 6 < spot d ↑k / 19 ^ a % 19 ∧ spot d ↑k / 19 ^ a % 19 < 12;  b' : spot d ↑k < 6859
    have b0 := b 0 (by omega); have b1 := b 1 (by omega); have b2 := b 2 (by omega)
    --> b0 : 6 < spot d ↑k / 19 ^ 0 % 19 ∧ spot d ↑k / 19 ^ 0 % 19 < 12
    --> b1 : 6 < spot d ↑k / 19 ^ 1 % 19 ∧ spot d ↑k / 19 ^ 1 % 19 < 12
    --> b2 : 6 < spot d ↑k / 19 ^ 2 % 19 ∧ spot d ↑k / 19 ^ 2 % 19 < 12
    have su (q : Z3) (h : Within 9 q) : ∃ p < 6859, cube p = q := by
      clear * - h; simp only [Within, abs_le] at h
      --> h : (-9 ≤ q.1 ∧ q.1 ≤ 9) ∧ (-9 ≤ q.2.1 ∧ q.2.1 ≤ 9) ∧ -9 ≤ q.2.2 ∧ q.2.2 ≤ 9
      exact ⟨(q.1 + 9).toNat * 361 + (q.2.1 + 9).toNat * 19 + (q.2.2 + 9).toNat, by omega, by simp only [cube, Prod.ext_iff]; /-> ⊢ ↑(((q.1 + 9).toNat * 361 + (q.2.1 + 9).toNat * 19 + (q.2.2 + 9).toNat) / 361) - 9 = q.1 ∧ ↑(((q.1 + 9).toNat * 361 + (q.2.1 + 9).toNat * 19 + (q.2.2 + 9).toNat) / 19 % 19) - 9 = q.2.1 ∧ ↑(((q.1 + 9).toNat * 361 + (q.2.1 + 9).toNat * 19 + (q.2.2 + 9).toNat) % 19) - 9 = q.2.2 -/ omega⟩
    obtain ⟨p, hp, e'⟩ := su (cube (spot d k) + q) (by clear * - a b0 b1 b2 b'; simp only [Within, cube, abs_le, Prod.fst_add, Prod.snd_add]; /-> ⊢ (-9 ≤ ↑(spot d ↑k / 361) - 9 + q.1 ∧ ↑(spot d ↑k / 361) - 9 + q.1 ≤ 9) ∧ (-9 ≤ ↑(spot d ↑k / 19 % 19) - 9 + q.2.1 ∧ ↑(spot d ↑k / 19 % 19) - 9 + q.2.1 ≤ 9) ∧ -9 ≤ ↑(spot d ↑k % 19) - 9 + q.2.2 ∧ ↑(spot d ↑k % 19) - 9 + q.2.2 ≤ 9 -/ omega)
    --> p : ℕ;  hp : p < 6859;  e' : cube p = cube (spot d ↑k) + q
    exact ⟨p, hp, by simp only [P, c, e', toSite_add, e]; /-> ⊢ x + (toSite L (cube (spot d ↑k)) + (z - (x + toSite L (cube (spot d ↑k))))) = z -/ abel⟩
  have ins {p} (hp : p < 6859) : inside d p = 0 ↔ ¬∃ k, c k = P p := by
    rw [inside, sum_range, sum_eq_zero_iff, not_exists]
    --> ⊢ (∀ i ∈ univ, (if spot d ↑i = p then 1 else 0) = 0) ↔ ∀ (x : Fin 12), ¬c x = P p
    exact forall_congr' fun k => by rw [show c k = P p ↔ spot d k = p from ⟨Pj (sl k) hp, congrArg P⟩]; /-> k : Fin 12  ⊢ k ∈ univ → (if spot d ↑k = p then 1 else 0) = 0 ↔ ¬spot d ↑k = p -/ simp
  have outer (s : ℕ) : ∏ z ∈ (univ.image c)ᶜ, Real.cos (∑ k : Fin 12, ang 0 z (c k) * Numerics.flip (s / 3 ^ k.1 % 3)) =
      Numerics.outside d 0 (s % 729) * Numerics.outside d 1 (s / 729) := by
    simp only [Numerics.outside, eK, ← prod_filter, ← prod_mul_distrib]; symm
    --> ⊢ ∏ x ∈ K with inside d x = 0, Real.cos (∑ k ∈ range 6, coupling 0 x (spot d (6 * 0 + k)) * Numerics.flip (s % 729 / 3 ^ k % 3)) * Real.cos (∑ k ∈ range 6, coupling 0 x (spot d (6 * 1 + k)) * Numerics.flip (s / 729 / 3 ^ k % 3)) = …
    refine prod_of_injOn P (fun p hp q hq => Pj ((hK _).1 (mem_filter.1 hp).1) ((hK _).1 (mem_filter.1 hq).1))
      (fun p hp => by simpa using (ins ((hK _).1 (mem_filter.1 hp).1)).1 (mem_filter.1 hp).2) (fun z a b => ?_) fun p hp => ?_
    --> z : Site L;  a : z ∈ (image c univ)ᶜ;  b : z ∉ P '' ↑({a ∈ K | inside d a = 0})
    --> ⊢ Real.cos (∑ k, ang 0 z (c k) * Numerics.flip (s / 3 ^ ↑k % 3)) = 1
    · have : ¬∃ p < 6859, P p = z := fun ⟨p, hp, e⟩ => b ⟨p, mem_filter.2 ⟨(hK _).2 hp, (ins hp).2 (by simpa [e] using a)⟩, e⟩
      simp [far _ _ _ this]
    --> p : ℕ;  hp : p ∈ {a ∈ K | inside d a = 0}
    --> ⊢ Real.cos (∑ k ∈ range 6, coupling 0 p (spot d (6 * 0 + k)) * Numerics.flip (s % 729 / 3 ^ k % 3)) * Real.cos (∑ k ∈ range 6, coupling 0 p (spot d (6 * 1 + k)) * Numerics.flip (s / 729 / 3 ^ k % 3)) = Real.cos (∑ k, ang 0 (P p) (c k) * Numerics.flip (s / 3 ^ ↑k % 3))
    rw [mem_filter, hK] at hp
    --> hp : p < 6859 ∧ inside d p = 0
    simp only [an 0 hp.1]
    --> ⊢ … = Real.cos (∑ x, coupling 0 p (spot d ↑x) * Numerics.flip (s / 3 ^ ↑x % 3))
    rw [← sum_range fun k => coupling 0 p (spot d k) * Numerics.flip (s / 3 ^ k % 3), sum_range_add _ 6 6, Real.cos_add]
    --> ⊢ … = Real.cos (∑ x ∈ range 6, coupling 0 p (spot d x) * Numerics.flip (s / 3 ^ x % 3)) * Real.cos (∑ x ∈ range 6, coupling 0 p (spot d (6 + x)) * Numerics.flip (s / 3 ^ (6 + x) % 3)) - Real.sin (∑ x ∈ range 6, coupling 0 p (spot d x) * Numerics.flip (s / 3 ^ x % 3)) * Real.sin (∑ x ∈ range 6, coupling 0 p (spot d (6 + x)) * Numerics.flip (s / 3 ^ (6 + x) % 3))
    have z (f g : ℕ → ℝ) (h : ∑ k ∈ range 6, |f k| = 0) : Real.sin (∑ k ∈ range 6, f k * g k) = 0 := by
      rw [sum_eq_zero fun k hk => by rw [abs_eq_zero.1 ((sum_eq_zero_iff_of_nonneg fun _ _ => abs_nonneg _).1 h k hk), zero_mul], Real.sin_zero]
    rw [mul_eq_zero.2 (((out p hp.1).resolve_left (not_not.2 hp.2)).2.2.imp (z _ _) (z _ _)), sub_zero]
    --> ⊢ Real.cos (∑ k ∈ range 6, coupling 0 p (spot d (6 * 0 + k)) * Numerics.flip (s % 729 / 3 ^ k % 3)) * Real.cos (∑ k ∈ range 6, coupling 0 p (spot d (6 * 1 + k)) * Numerics.flip (s / 729 / 3 ^ k % 3)) = Real.cos (∑ x ∈ range 6, coupling 0 p (spot d x) * Numerics.flip (s / 3 ^ x % 3)) * Real.cos (∑ x ∈ range 6, coupling 0 p (spot d (6 + x)) * Numerics.flip (s / 3 ^ (6 + x) % 3))
    simp only [mul_zero, zero_add, mul_one]
    --> ⊢ Real.cos (∑ x ∈ range 6, coupling 0 p (spot d x) * Numerics.flip (s % 729 / 3 ^ x % 3)) * Real.cos (∑ x ∈ range 6, coupling 0 p (spot d (6 + x)) * Numerics.flip (s / 729 / 3 ^ x % 3)) = …
    congr 2 <;> refine sum_congr rfl fun k hk => ?_ <;> congr 2 <;> clear * - hk <;> rw [mem_range] at hk <;> interval_cases k <;> omega
  let b (h : Fin 2) : Fin 12 := ⟨6 * h, by omega⟩
  have bi : (c ∘ b).Injective := ci.comp fun i j h => by have := congrArg Fin.val h; simp only [b] at this; /-> i j : Fin 2;  h : b i = b j;  this : 6 * ↑i = 6 * ↑j  ⊢ i = j -/ omega
  have c0 : c 0 = x := by simp [c, P, s0, cube, toSite]
  rw [Numerics.bond, show ∀ a : ℝ, -4 * (-a / 4) = a from fun a => by ring]
  --> ⊢ … = ∑ s ∈ range (3 ^ 12), Numerics.flipped d s * (Numerics.outside d 0 (s % 729) * Numerics.outside d 1 (s / 729))
  simp only [Numerics.flipped, sum_mul]; rw [sum_comm (s := range (3 ^ 12))]; refine sum_congr rfl fun t _ => ?_
  --> t : ℕ;  x✝ : t ∈ range 3  ⊢ (long)
  let m (z) := if z = c 0 then t + 1 else if z = c 6 then 2 * t % 3 + 1 else 0
  have e : onSite (basic (t + 1)) (c 0) * onSite (basic (2 * t % 3 + 1)) (c 6) = tens fun z => basic (m z) := by
    rw [onSite_tens, onSite_tens, tens_mul]; congr 1; ext1 z; simp only [m]
    --> z : Site L
    --> ⊢ ((if z = c 0 then basic (t + 1) else 1) * if z = c 6 then basic (2 * t % 3 + 1) else 1) = basic (if z = c 0 then t + 1 else if z = c 6 then 2 * t % 3 + 1 else 0)
    split_ifs with p q; /-> p : z = c 0;  q : z = c 6  ⊢ basic (t + 1) * basic (2 * t % 3 + 1) = basic (t + 1) -/ exacts [absurd (ci (p.symm.trans q)) (by decide), mul_one _, one_mul _, one_mul _]
  have m0 (z) (h : ¬∃ k, (c ∘ b) k = z) : m z = 0 := by simp only [m]; /-> ⊢ (if z = c 0 then t + 1 else if z = c 6 then 2 * t % 3 + 1 else 0) = 0 -/ rw [if_neg fun e => h ⟨0, e.symm⟩, if_neg fun e => h ⟨1, e.symm⟩]
  rw [c0] at e
  --> e : onSite (basic (t + 1)) x * onSite (basic (2 * t % 3 + 1)) (c 6) = tens fun z => basic (m z)
  --> ⊢ (long)
  erw [e]; rw [state0, ← ev_conj, layer_conj (ang_symm 1) bi fun z h => by rw [m0 z h]; rfl, map_sum, sum_digits, sum_comm (s := range (3 ^ 12))]
  refine sum_congr rfl fun u _ => ?_
  --> u : ℕ;  x✝ : u ∈ range 9  ⊢ (long)
  have off (u : Fin 2 → Fin 3) (z) (h : ¬∃ k, c k = z) :
      star turn * part (basic (m z)) ((c ∘ b).extend u 0 z) (∑ k, ang 1 z ((c ∘ b) k) * Numerics.flip (u k)) * turn = 1 := by
    have h' : ¬∃ k, (c ∘ b) k = z := fun ⟨k, e⟩ => h ⟨_, e⟩
    have (k : Fin 2) : ang 1 z ((c ∘ b) k) = 0 := by
      by_cases a : ∃ p < 6859, P p = z; swap; /-> a : ¬∃ p < 6859, P p = z -/ exact far _ _ _ a
      --> a : ∃ p < 6859, P p = z
      obtain ⟨p, hp, rfl⟩ := a
      --> p : ℕ;  hp : p < 6859;  h : ¬∃ k, c k = P p;  h' : ¬∃ k, (c ∘ b) k = P p
      --> ⊢ ang 1 (P p) ((c ∘ b) k) = 0
      obtain ⟨o1, o2, -⟩ := (out p hp).resolve_left (not_not.2 ((ins hp).2 h))
      --> o1 : coupling 1 p (spot d 0) = 0;  o2 : coupling 1 p (spot d 6) = 0
      refine (an 1 hp _).trans ?_; fin_cases k; /-> ⊢ coupling 1 p (spot d ↑(b ((fun i => i) ⟨0, ⋯⟩))) = 0 -/ exacts [o1, o2]
    simp only [this, zero_mul, sum_const_zero, m0 z h', Function.extend_apply' _ _ _ h', Pi.zero_apply]
    --> ⊢ star turn * part (basic 0) 0 0 * turn = 1
    rw [show part (basic 0) 0 0 = 1 by clear * -; two_by_two, mul_one, turn_unit]
  rw [← ev_conj, tens_star, tens_mul, tens_mul, ← ev_conj, layer_conj (ang_symm 0) ci (off _), map_sum, sum_digits]
  refine sum_congr rfl fun s _ => ?_
  --> s : ℕ;  x✝ : s ∈ range (3 ^ 12)  ⊢ (long)
  rw [ev_plus, ← outer, prod_range, ← ofReal_re (_ * _), ofReal_mul, ofReal_prod, ofReal_prod, ← prod_mul_prod_compl (univ.image c), prod_image ci.injOn]
  congr 2
  · refine prod_congr rfl fun k _ => ?_
    --> k : Fin 12;  x✝ : k ∈ univ  ⊢ (long)
    have e1 : m (c k) = if k.1 = 0 then t + 1 else if k.1 = 6 then 2 * t % 3 + 1 else 0 := by simp only [m, ci.eq_iff, Fin.ext_iff]; /-> ⊢ (if ↑k = ↑0 then t + 1 else if ↑k = ↑6 then 2 * t % 3 + 1 else 0) = … -/ rfl
    have e2 : ((c ∘ b).extend (fun k => (⟨u / 3 ^ k.1 % 3, by omega⟩ : Fin 3)) 0 (c k)).1 = if k.1 % 6 = 0 then u / 3 ^ (k.1 / 6) % 3 else 0 := by
      split_ifs with h
      --> h : ↑k % 6 = 0
      --> ⊢ ↑(Function.extend (c ∘ b) (fun k_1 => ⟨u / 3 ^ ↑k_1 % 3, ⋯⟩) 0 (c k)) = u / 3 ^ (↑k / 6) % 3
      · conv_lhs => rw [show c k = (c ∘ b) ⟨k.1 / 6, by omega⟩ from congrArg c (Fin.ext (by simp only [b]; omega)), bi.extend_apply]
      --> h : ¬↑k % 6 = 0  ⊢ ↑(Function.extend (c ∘ b) (fun k_1 => ⟨u / 3 ^ ↑k_1 % 3, ⋯⟩) 0 (c k)) = 0
      · rw [Function.extend_apply' _ _ _ fun ⟨l, e⟩ => h (by rw [← ci e]; exact Nat.mul_mod_right _ _)]; /-> ⊢ ↑(0 (c k)) = 0 -/ rfl
    have e3 (l j) : ang l (c k) (c j) = _ := an l (sl k) j
    --> e3 : ∀ (l : ℕ) (j : Fin 12), ang l (c k) (c j) = coupling l (spot d ↑k) (spot d ↑j)  ⊢ (long)
    rw [half_eq, e1, e2, ci.extend_apply]; simp only [Numerics.outercos, Numerics.outersin, Numerics.outerangle, sum_range, Function.comp, e3, b]
  --> ⊢ ∏ i ∈ (image c univ)ᶜ, half (part (star turn * part (basic (m i)) (Function.extend (c ∘ b) (fun k => ⟨u / 3 ^ ↑k % 3, ⋯⟩) 0 i) (∑ k, ang 1 i ((c ∘ b) k) * Numerics.flip ↑⟨u / 3 ^ ↑k % 3, ⋯⟩) * turn) (Function.extend c (fun k => ⟨s / 3 ^ ↑k % 3, ⋯⟩) 0 i) (∑ k, ang 0 i (c k) * Numerics.flip ↑((fun k => ⟨s / 3 ^ ↑k % 3, ⋯⟩) k))) = ∏ i ∈ (image c univ)ᶜ, ↑(Real.cos (∑ k, ang 0 i (c k) * Numerics.flip (s / 3 ^ ↑k % 3)))
  · refine prod_congr rfl fun z hz => ?_
    --> z : Site L;  hz : z ∈ (image c univ)ᶜ
    --> ⊢ half (part (star turn * part (basic (m z)) (Function.extend (c ∘ b) (fun k => ⟨u / 3 ^ ↑k % 3, ⋯⟩) 0 z) (∑ k, ang 1 z ((c ∘ b) k) * Numerics.flip ↑⟨u / 3 ^ ↑k % 3, ⋯⟩) * turn) (Function.extend c (fun k => ⟨s / 3 ^ ↑k % 3, ⋯⟩) 0 z) (∑ k, ang 0 z (c k) * …)) = ↑(Real.cos (∑ k, ang 0 z (c k) * Numerics.flip (s / 3 ^ ↑k % 3)))
    have h : ¬∃ k, c k = z := by simpa using hz
    rw [off _ z h, Function.extend_apply' _ _ _ h]
    --> ⊢ half (part 1 (0 z) …) = …
    have (a : ℝ) : half (part 1 0 a) = a.cos := by simp [half, part, chg, sgv, Complex.cos, add_div]; /-> ⊢ cexp (↑a * (2⁻¹ + 2⁻¹) * I) = cexp (↑a * I) -/ ring_nf
    exact this _

theorem trial_energy (h2 : 2 ∣ L) (hL : 200 < L) (ok : ∀ d < 3, SpotsOK d) :
    ∃ φ, nsq φ = 1 ∧ ev φ (hamiltonian L) = L ^ 3 * (Numerics.bond 0 + Numerics.bond 1 + interlayer * Numerics.bond 2) := by
  let R (x : Site L) : M2 := if sublattice x = 1 then 1 else stagger
  have RR (x) : star (R x) * R x = 1 := by simp only [R]; /-> ⊢ (star (if sublattice x = 1 then 1 else stagger) * if sublattice x = 1 then 1 else stagger) = 1 -/ split_ifs <;> simp [stagger_unit]
  have un {U : Operator (Site L)} (h : star U * U = 1) (φ) : nsq (U *ᵥ φ) = nsq φ := by rw [← ev_sq, h, ev_one]
  refine ⟨tens R *ᵥ state0 L, ?_, ?_⟩
  --> ⊢ nsq (tens R *ᵥ state0 L) = 1
  · rw [un (by simp only [tens_star, tens_mul, RR, tens_one]), state0, un (layer_unit _), un (by simp only [tens_star, tens_mul, turn_unit, tens_one]),
      un (layer_unit _), ← ev_one, ← tens_one, ev_plus]; /-> ⊢ (∏ x, half 1).re = 1 -/ norm_num [half]
  --> ⊢ (ev (tens R *ᵥ state0 L)) (hamiltonian L) = …
  have k (d) (hd : d < 3) (j) (e : cube (3429 + 19 ^ (2 - d)) = stp j) (x : Site L) : ev (tens R *ᵥ state0 L) (exchange x (x + stp j)) = Numerics.bond d := by
    have := bond_value hL (ok d hd) x
    --> this : ∑ t ∈ range 3, (ev (state0 L)) (onSite (basic (t + 1)) x * onSite (basic (2 * t % 3 + 1)) (x + toSite L (cube (spot d 6)))) = -4 * Numerics.bond d
    rw [(ok d hd).2.1, e, toSite_stp, ← map_sum] at this
    --> this : (ev (state0 L)) (∑ x_1 ∈ range 3, onSite (basic (x_1 + 1)) x * onSite (basic (2 * x_1 % 3 + 1)) (x + stp j)) = -4 * Numerics.bond d
    have sy : sublattice (x + stp j) = -sublattice x := by rw [sub_add' h2, sub_stp h2]; /-> ⊢ sublattice x * -1 = -sublattice x -/ ring
    generalize x + stp j = y at *
    --> y : Site L
    --> this : (ev (state0 L)) (∑ x_1 ∈ range 3, onSite (basic (x_1 + 1)) x * onSite (basic (2 * x_1 % 3 + 1)) y) = -4 * Numerics.bond d
    --> sy : sublattice y = -sublattice x  ⊢ (ev (tens R *ᵥ state0 L)) (exchange x y) = Numerics.bond d
    have ne : x ≠ y := by rintro rfl; /-> this : (ev (state0 L)) (∑ x_1 ∈ range 3, onSite (basic (x_1 + 1)) x * onSite (basic (2 * x_1 % 3 + 1)) x) = -4 * Numerics.bond d;  sy : sublattice x = -sublattice x  ⊢ False -/ nlinarith only [sy, sub_sq' x]
    have cj (M : M2) : star (tens R) * (onSite M x * onSite M y) * tens R = onSite (star (R x) * M * R x) x * onSite (star (R y) * M * R y) y := by
      simp only [onSite_tens, tens_star, tens_mul]; congr 1; ext1 z
      --> z : Site L
      --> ⊢ star (R z) * ((if z = x then M else 1) * if z = y then M else 1) * R z = (if z = x then star (R x) * M * R x else 1) * if z = y then star (R y) * M * R y else 1
      by_cases a : z = x; simp [a, ne]; by_cases b : z = y; simp [b, ne.symm]; /-> a : ¬z = x;  b : ¬z = y -/ simp [a, b, RR]
    have sm : (spinMatrix 0 : M2) = (1 / 2 : ℂ) • basic 1 ∧ (spinMatrix 1 : M2) = (I / 2) • basic 2 ∧ (spinMatrix 2 : M2) = (-I / 2) • basic 3 := by
      clear * -; refine ⟨?_, ?_, ?_⟩ <;> ext i j <;> fin_cases i <;> fin_cases j <;> simp [spinMatrix, raising, basic, twoS] <;> grind [I_mul_I]
    have st : star stagger * basic 1 * stagger = (-1 : ℂ) • basic 1 ∧ star stagger * basic 2 * stagger = basic 3 ∧ star stagger * basic 3 * stagger = basic 2 := by
      clear * -; refine ⟨?_, ?_, ?_⟩ <;> two_by_two
    rw [← ev_conj, show Numerics.bond d = (-1 / 4 : ℝ) • (-4 * Numerics.bond d) by simp; ring, ← this, ← map_smul, ← Complex.coe_smul]; congr 1
    --> ⊢ star (tens R) * exchange x y * tens R = ↑(-1 / 4) • ∑ x_1 ∈ range 3, onSite (basic (x_1 + 1)) x * onSite (basic (2 * x_1 % 3 + 1)) y
    simp only [exchange, Fin.sum_univ_three, spin_eq, sm, onSite_smul, smul_mul_smul]
    --> ⊢ star (tens R) * ((1 / 2 * (1 / 2)) • (onSite (basic 1) x * onSite (basic 1) y) + (I / 2 * (I / 2)) • (onSite (basic 2) x * onSite (basic 2) y) + (-I / 2 * (-I / 2)) • (onSite (basic 3) x * onSite (basic 3) y)) * tens R = …
    simp only [mul_add, add_mul, mul_smul_comm, smul_mul_assoc, cj]
    --> ⊢ (1 / 2 * (1 / 2)) • (onSite (star (R x) * basic 1 * R x) x * onSite (star (R y) * basic 1 * R y) y) + (I / 2 * (I / 2)) • (onSite (star (R x) * basic 2 * R x) x * onSite (star (R y) * basic 2 * R y) y) + (-I / 2 * (-I / 2)) • (onSite (star (R x) * basic 3 * R x) x * onSite (star (R y) * basic 3 * R y) y) = …
    rcases mul_self_eq_one_iff.1 (sub_sq' x) with q | q <;>
      simp only [R, sy, q, neg_neg, show ¬(-1 : ℝ) = 1 by norm_num, if_true, if_false, st, star_one, one_mul, mul_one, onSite_smul, mul_smul_comm, smul_mul_assoc,
        sum_range_succ, sum_range_zero, Nat.reduceMul, Nat.reduceMod, Nat.reduceAdd] <;> match_scalars <;> clear * - <;> grind [I_mul_I]
  have a := k 0 (by omega) 0 rfl; have b := k 1 (by omega) 2 rfl; have c := k 2 (by omega) 4 rfl
  --> a : ∀ (x : Site L), (ev (tens R *ᵥ state0 L)) (exchange x (x + stp 0)) = Numerics.bond 0
  --> b : ∀ (x : Site L), (ev (tens R *ᵥ state0 L)) (exchange x (x + stp 2)) = Numerics.bond 1
  --> c : ∀ (x : Site L), (ev (tens R *ᵥ state0 L)) (exchange x (x + stp 4)) = Numerics.bond 2
  simp only [stp, Matrix.cons_val] at a b c
  --> a : ∀ (x : Site L), (ev (tens R *ᵥ state0 L)) (exchange x (x + (1, 0, 0))) = Numerics.bond 0
  --> b : ∀ (x : Site L), (ev (tens R *ᵥ state0 L)) (exchange x (x + (0, 1, 0))) = Numerics.bond 1
  --> c : ∀ (x : Site L), (ev (tens R *ᵥ state0 L)) (exchange x (x + (0, 0, 1))) = Numerics.bond 2
  simp only [hamiltonian, map_sum, map_add, map_smul, a, b, c, sum_const, card_univ, nsmul_eq_mul, card_site, smul_eq_mul]
end Neel
end

theorem main : Facts → Claim (0.1504664) := fun F => by
  --> ⊢ Claim 0.1504664
  have hJ : Numerics.J = interlayer := by norm_num [Numerics.J, interlayer]
  refine Neel.claim_of (v0 := Numerics.excluded) (Neel.green_facts F hJ) (by norm_num [Numerics.excluded]) (by norm_num [Numerics.excluded]) (fun L _ h2 hL => ?_)
    fun A _ _ _ _ v hv s => Neel.no_state F hJ hv s
  --> L : ℕ;  x✝ : NeZero L;  h2 : 2 ∣ L;  hL : 200 < L
  --> ⊢ ∃ φ, Neel.nsq φ = 1 ∧ (Neel.ev φ) (hamiltonian L) ≤ ↑L ^ 3 * Numerics.energy
  obtain ⟨φ, a, b⟩ := Neel.trial_energy h2 hL F.1
  --> φ : (Site L → Fin (twoS + 1)) → ℂ;  a : Neel.nsq φ = 1
  --> b : (Neel.ev φ) (hamiltonian L) = ↑L ^ 3 * (Numerics.bond 0 + Numerics.bond 1 + interlayer * Numerics.bond 2)
  exact ⟨φ, a, b.trans_le (mul_le_mul_of_nonneg_left (hJ ▸ F.2.1) (by positivity))⟩
```
